# AlC with bosons: bounds proved in Lean

## Problem

I want rigorous lower and upper bounds on the lowest energy, in hartree, that the following system would have if its 19 electrons were spinless bosons of the same mass and charge: AlC with its nuclei 3.747 bohr apart. The lowest energy is the infimum of the spectrum, whether or not the particles stay together. The nuclei are fixed. The Hamiltonian is the nonrelativistic Coulomb one for point charges, with no other interaction. Energies include the repulsion of the fixed nuclei. The Lean file below gives their positions in bohr, and the masses in electron masses.

## Result

The exact value is between -751.383 and -622.036. The bounds differ by 17% of the size of the lower one.

## The claim in Lean 4

```lean
import Mathlib

open MeasureTheory

abbrev Space := EuclideanSpace ℝ (Fin 3)

/-- `N` quantum particles: their masses, their potential energy, and a condition on their wave function. -/
structure Particles (N : ℕ) where
  mass : Fin N → ℝ
  potential : (Fin N → Space) → ℝ
  Allowed : ((Fin N → Space) → ℝ) → Prop

def Particles.IsState {N : ℕ} (S : Particles N) (ψ : (Fin N → Space) → ℝ) : Prop :=
  ContDiff ℝ (⊤ : ℕ∞) ψ ∧ HasCompactSupport ψ ∧ S.Allowed ψ ∧ ∫ x, ψ x ^ 2 = 1

noncomputable def kinetic {N : ℕ} (mass : Fin N → ℝ) (ψ : (Fin N → Space) → ℝ)
    (x : Fin N → Space) : ℝ :=
  ∑ i, ∑ k, fderiv ℝ ψ x (Pi.single i (EuclideanSpace.single k 1)) ^ 2 / (2 * mass i)

noncomputable def Particles.energy {N : ℕ} (S : Particles N) (ψ : (Fin N → Space) → ℝ) : ℝ :=
  ∫ x, (kinetic S.mass ψ x + S.potential x * ψ x ^ 2)

noncomputable def Particles.groundEnergy {N : ℕ} (S : Particles N) : ℝ :=
  sInf (S.energy '' {ψ | S.IsState ψ})

/-- The Pauli principle for electrons, of which the first `up` have spin up and the rest spin down. -/
def Pauli {N : ℕ} (up : ℕ) (ψ : (Fin N → Space) → ℝ) : Prop :=
  ∀ i j : Fin N, i ≠ j → (i.val < up ↔ j.val < up) → ∀ x, ψ (x ∘ Equiv.swap i j) = -ψ x

/-- The Coulomb energy of electrons at `x`, among nuclei given as (charge, position). -/
noncomputable def coulomb {N : ℕ} (nuclei : List (ℝ × Space)) (x : Fin N → Space) : ℝ :=
  ∑ i, ((∑ j ∈ Finset.Iio i, 1 / ‖x i - x j‖) - (nuclei.map fun n => n.1 / ‖x i - n.2‖).sum)

/-- The Coulomb repulsion of the nuclei, with each pair counted once. -/
noncomputable def nuclearRepulsion : List (ℝ × Space) → ℝ
  | [] => 0
  | n :: rest => (rest.map fun m => n.1 * m.1 / ‖n.2 - m.2‖).sum + nuclearRepulsion rest

/-- `N` electrons, `up` of them with spin up, among fixed nuclei. -/
noncomputable def molecule (N up : ℕ) (nuclei : List (ℝ × Space)) : Particles N where
  mass _ := 1
  potential x := coulomb nuclei x + nuclearRepulsion nuclei
  Allowed := Pauli up

/-- The same particles, with a further condition on their wave function. -/
def Particles.restrict {N : ℕ} (S : Particles N) (P : ((Fin N → Space) → ℝ) → Prop) : Particles N :=
  { S with Allowed := fun ψ => S.Allowed ψ ∧ P ψ }

/-- The same particles, with `V` added to their potential energy. -/
def Particles.perturb {N : ℕ} (S : Particles N) (V : (Fin N → Space) → ℝ) : Particles N :=
  { S with potential := fun x => S.potential x + V x }

/-- The energy levels, by the min-max principle. They are counted from 0, with multiplicity. -/
noncomputable def Particles.level {N : ℕ} (S : Particles N) (k : ℕ) : ℝ :=
  sInf {E | ∃ ψ : Fin (k + 1) → (Fin N → Space) → ℝ, ∀ c : Fin (k + 1) → ℝ, ∑ a, c a ^ 2 = 1 →
    S.IsState (∑ a, c a • ψ a) ∧ S.energy (∑ a, c a • ψ a) ≤ E}

noncomputable def mean {N : ℕ} (f ψ : (Fin N → Space) → ℝ) : ℝ :=
  ∫ x, f x * ψ x ^ 2

/-- The value of `A` in the ground state, or its least value if there are several: the lower limit of
`A ψ` as the energy of `ψ` tends to the lowest. -/
noncomputable def Particles.groundValue {N : ℕ} (S : Particles N) (A : ((Fin N → Space) → ℝ) → ℝ) : ℝ :=
  sSup {a | ∃ ε > 0, ∀ ψ, S.IsState ψ → S.energy ψ ≤ S.groundEnergy + ε → a ≤ A ψ}

/-- Moving point charges, among any fixed nuclei. Particles with the same label are identical and have
the same spin projection. They are bosons if that label is in `bosons`, and otherwise fermions. -/
noncomputable def moving (N : ℕ) (mass charge : Fin N → ℝ) (label : Fin N → ℕ) (bosons : List ℕ)
    (fixed : List (ℝ × Space)) : Particles N where
  mass := mass
  potential x := (∑ i, ((∑ j ∈ Finset.Iio i, charge i * charge j / ‖x i - x j‖) +
    (fixed.map fun n => charge i * n.1 / ‖x i - n.2‖).sum)) + nuclearRepulsion fixed
  Allowed ψ := ∀ i j, i ≠ j → label i = label j →
    ∀ x, ψ (x ∘ Equiv.swap i j) = if label i ∈ bosons then ψ x else -ψ x

noncomputable def nuclei : List (ℝ × Space) :=
  [(13, !₂[0, 0, 1.183]), (6, !₂[0, 0, -2.564])]

noncomputable def particles : Particles 19 :=
  moving 19
    (mass := ![1, 1, 1, 1, 1, 1, 1, 1, 1, 1, 1, 1, 1, 1, 1, 1, 1, 1, 1])
    (charge := ![-1, -1, -1, -1, -1, -1, -1, -1, -1, -1, -1, -1, -1, -1, -1, -1, -1, -1, -1])
    (label := ![0, 0, 0, 0, 0, 0, 0, 0, 0, 0, 0, 0, 0, 0, 0, 0, 0, 0, 0])
    (bosons := [0]) (fixed := nuclei)

noncomputable def quantity : ℝ :=
  particles.groundEnergy

def Claim (bound : ℝ) : Prop :=
  bound ≤ quantity
```

## Numerical facts

These assertions were checked in ball arithmetic. The proof assumes them, as the proposition `Facts` about exact real numbers, with their definitions in the namespace `Numerics`. A body of `...` stands for an array in the certificate.

```python
bits = 64
def aa(i: Nat, j: Nat, k: Nat) -> Real: ...
def dd(i: Nat, j: Nat, k: Nat) -> Real: ...
def kn(i: Nat, j: Nat) -> Real: ...
def qq(i: Nat, j: Nat) -> Real: ...
def ee(i: Nat) -> Real: ...
def de(i: Nat) -> Real: ...
def bb(i: Nat) -> Real: ...
def tt(i: Nat) -> Real: ...
def cc(i: Nat) -> Real: ...
def al(i: Nat) -> Real: ...
def co(i: Nat) -> Real: ...
def k0(i: Nat, j: Nat) -> Real: ...

def vol(p: Real) -> Real:
    return sqrt(pi/p)**3
def ov(a: Real,b: Real,d: Real) -> Real:
    return exp(-(a*b/(a+b))*d)*vol(a+b)
def zz(n: Nat) -> Real:
    return 1.183 if n==0 else -2.564
def ch(n: Nat) -> Real:
    return real(13) if n==0 else real(6)
def uu(n: Nat,k: Nat,s: Real) -> Real:
    return sum(dd(n,k,m)*(0 if dd(n,k,m)==0 else ov(2*tt(k),aa(n,k,m),s**2)) for m in range(10))/vol(2*tt(k)+2*tt(k))
def hub(k: Nat,u: Real) -> Real:
    return u if k<24 else min(u,1)*u-min(u,1)**2/2
def off(k: Nat) -> Real:
    return 0.5 if k<24 else 0
def UU(n: Nat,s: Real) -> Real:
    return sum(cc(k)*hub(k,uu(n,k,s)) for k in range(36))
def QQ(k: Nat) -> Real:
    return sum(dd(n,k,i)*dd(m,k,j)*ov(aa(n,k,i),aa(m,k,j),(zz(n)-zz(m))**2) for n in range(2) for i in range(10) for m in range(2) for j in range(10))/vol(2*tt(k)+2*tt(k))
def gr(i: Nat) -> Real:
    return (real(i)/200000)**3
def rp(n: Nat,j: Nat,s: Real,p: Nat) -> Real:
    return qq(n,j)*(max(kn(n,j)-s,0)**p-max(k0(n,j)-s,0)**p)
def lo(n: Nat,a: Real,b: Real,p: Nat) -> Real:
    return sum(min(rp(n,j,a,p),rp(n,j,b,p)) for j in range(400))
def hi(n: Nat,a: Real,b: Real,p: Nat) -> Real:
    return sum(max(rp(n,j,a,p),rp(n,j,b,p)) for j in range(400))
def cell(n: Nat,a: Real,b: Real) -> Real:
    l=lo(n,a,b,2)
    w=UU(n,b)-max(-l,hi(n,a,b,2))**2/2-ee(n)
    v=w-hi(n,a,b,1)
    return min(l+min(a*v,b*v),1.5*l+min(a*w,b*w))
def g2(n: Nat,i: Nat) -> Real:
    return bb(n)*(real(i)/500000)**2
assert all(0<tt(k) and 0<=cc(k) for k in range(36))
assert all(0<aa(n,k,m) and 0<=dd(n,k,m) for n in range(2) for k in range(36) for m in range(10))
assert all(k0(n,j)<=kn(n,j) and kn(n,j)<=bb(n) for n in range(2) for j in range(400))
assert all(ch(n)<=cell(n,g2(n,i),g2(n,i+1)) for n in range(2) for i in range(500000))
assert all(ch(n)<=(bb(n)+gr(40*i))*(UU(n,bb(n)+gr(40*(i+1)))-de(n)) for n in range(2) for i in range(50000))
assert all(0<bb(n) and de(n)<=0 and ee(n)<=de(n) and ch(n)<= -de(n)*1000 for n in range(2))
assert all(gr(i+1)*sum(cc(k)*exp(-tt(k)*gr(i)**2) for k in range(36))<=1 for i in range(6000000))
assert sum(cc(k)/tt(k) for k in range(36))<=27000
assert bb(0)+bb(1)<3.747
assert -751.383<=19*min(ee(0)+de(1),ee(1)+de(0))-sum(cc(k)*(19*off(k)+QQ(k)/2) for k in range(36))+78/3.747
def zc(i: Nat) -> Real:
    return zz(i//10)
def pp(i: Nat,j: Nat) -> Real:
    return (al(i)*zc(i)+al(j)*zc(j))/(al(i)+al(j))
def ww(i: Nat,j: Nat) -> Real:
    return co(i)*co(j)*exp(-(al(i)*al(j)/(al(i)+al(j)))*(zc(i)-zc(j))**2)
def cl(p: Real,d: Real) -> Real:
    return 2*pi/p*boys(0,p*d)
def c2(p: Real,q: Real,d: Real) -> Real:
    return vol(p+q)*cl(p*q/(p+q),d)
def att(z: Real) -> Real:
    return sum(ww(i,j)*cl(al(i)+al(j),(pp(i,j)-z)**2) for i in range(20) for j in range(20))
nn=sum(ww(i,j)*vol(al(i)+al(j)) for i in range(20) for j in range(20))
kin=sum(ww(i,j)*(2*al(i)*al(j))*((3/(2*(al(i)+al(j)))+(pp(i,j)-zc(i))*(pp(i,j)-zc(j)))*vol(al(i)+al(j))) for i in range(20) for j in range(20))
rep=sum(ww(i,j)*ww(k,l)*c2(al(i)+al(j),al(k)+al(l),(pp(i,j)-pp(k,l))**2) for i in range(20) for j in range(20) for k in range(20) for l in range(20))
assert all(0<al(i) and 0<co(i) for i in range(20))
assert 0<nn
assert 171*(rep/nn**2)+19*((kin-13*att(zz(0))-6*att(zz(1)))/nn)+78/3.747<-622.036
```

The certificate's arrays, by value or by size: aa: 2 × 36 × 10; dd: 2 × 36 × 10; kn: 2 × 400; qq: 2 × 400; ee = [-7.37945131771732, -8.314224642830947]; de = [-0.013013013013013013, -0.9479443249531464]; bb = [1.75, 1.99609375]; tt: 36; cc: 36; al: 20; co: 20; k0: 2 × 400.

## Proof

Comments that start with `-->` or `/->` are Lean's own output: what is new in the first goal and its hypotheses before the next tactic, apart from very long entries. In them, … is a subterm that hasn't changed since that goal or hypothesis was last shown.

```lean
set_option maxHeartbeats 1000000
noncomputable section
open Numerics Real Finset Filter Topology
section
variable {α : Type*} [MeasureSpace α] {f g : α → ℝ} {a b : ℝ}
def HI (f : α → ℝ) (a : ℝ) := Integrable f ∧ ∫ x, f x = a
lemma HI.eq (h : HI f a) (e : ∀ x, g x=f x) (k : b=a) : HI g b := by rwa [funext e,k]
lemma HI.add (h : HI f a) (k : HI g b) : HI (fun x=>f x+g x) (a+b) := ⟨h.1.add k.1,by rw [integral_add h.1 k.1,h.2,k.2]⟩
lemma HI.sub (h : HI f a) (k : HI g b) : HI (fun x=>f x-g x) (a-b) := ⟨h.1.sub k.1,by rw [integral_sub h.1 k.1,h.2,k.2]⟩
lemma HI.mul (h : HI f a) (c : ℝ) : HI (fun x=>c*f x) (c*a) := ⟨h.1.const_mul c,by rw [integral_const_mul,h.2]⟩
lemma HS {ι} (s : Finset ι) {f : ι → α → ℝ} {a : ι → ℝ} (h : ∀ i∈s, HI (f i) (a i)) : HI (fun x=>∑ i∈s,f i x) (∑ i∈s,a i) := …  -- left out, as it's much like another proof
lemma HI.le (h : HI f a) (k : HI g b) (e : ∀ᵐ x, f x ≤ g x) : a ≤ b := h.2 ▸ k.2 ▸ integral_mono_ae h.1 k.1 e
lemma HP (h : ∫ x,f x=a) (p : 0<a) : HI f a := ⟨.of_integral_ne_zero (h ▸ p.ne'),h⟩
lemma HH (h : Integrable f) : HI f (∫ x,f x) := ⟨h,rfl⟩
end
def G (a : ℝ) (A x : Space) := exp (-a*‖x-A‖^2)
lemma Gp (a A x) : 0<G a A x := exp_pos _
lemma ns (x : Space) : ‖x‖^2=x 0^2+x 1^2+x 2^2 := by simp [EuclideanSpace.norm_sq_eq,Fin.sum_univ_three]
lemma nc (A : Space) {n} : ContDiff ℝ n fun x:Space=>‖x-A‖^2 := (contDiff_id.sub contDiff_const).norm_sq ℝ
@[fun_prop] lemma Gc (a A) {n} : ContDiff ℝ n (G a A) := (contDiff_const.mul (nc A)).exp
def ek (k : Fin 3) : Space := EuclideanSpace.single k 1
lemma nd (A x : Space) (k) : HasDerivAt (fun t:ℝ=>‖x+t • ek k-A‖^2) (2*(x k-A k)) 0 := by
 have h := ((((hasDerivAt_id (0:ℝ)).smul_const (ek k)).const_add x).sub_const A).norm_sq
 exact h.congr_deriv (by simp [ek,EuclideanSpace.inner_single_right])
section
variable {a b : ℝ}
lemma vp (h : 0<a) : 0<vol a := by unfold vol;positivity
lemma GI (h : 0<a) (A) : HI (G a A) (vol a) := by
 refine HP ?_ (vp h)
 unfold G vol
 rw [integral_sub_right_eq_self (fun x:Space=>exp (-a*‖x‖^2)),GaussianFourier.integral_rexp_neg_mul_sq_norm h,sqrt_eq_rpow,←rpow_natCast,←rpow_mul (by positivity)]
 norm_num
def mid (a b : ℝ) (A B : Space) := (a+b)⁻¹ • (a • A+b • B)
lemma GG (h : 0<a+b) (A B x) : G a A x*G b B x=exp (-(a*b/(a+b))*‖A-B‖^2)*G (a+b) (mid a b A B) x := by
 simp only [G,←exp_add,ns];congr 1;simp [mid];field_simp;ring
lemma GO (h : 0<a+b) (A B) : HI (fun x=>G a A x*G b B x) (ov a b (‖A-B‖^2)) := ((GI h _).mul _).eq (GG h A B) rfl
lemma clp (h : 0<a) (d) : 0<cl a d := by
 refine mul_pos (by positivity) ?_
 --> ⊢ 0 < boys 0 (a * d)
 apply intervalIntegral.intervalIntegral_pos_of_pos (Continuous.intervalIntegrable (by fun_prop) _ _) _ one_pos
 --> ⊢ ∀ (x : ℝ), 0 < x ^ (2 * 0) * rexp (-(a * d) * x ^ 2)
 intro x;/-> x : ℝ -/ simp [exp_pos]
lemma sb (h : 0<a) (d) : ∫ t in Set.Ioi (0:ℝ),2/√π*ov a (t^2) d=cl a d := by
 let f := fun t:ℝ=>t/√(a+t^2)
 have p (t:ℝ) : 0<a+t^2 := by positivity
 have D (t) : HasDerivAt f (a/√(a+t^2)^3) t := by
  refine ((hasDerivAt_id' t).div (((hasDerivAt_pow 2 t).const_add a).sqrt (p t).ne') (by positivity)).congr_deriv ?_
  --> ⊢ (1 * √(a + t ^ 2) - t * (↑2 * t ^ (2 - 1) / (2 * √(a + t ^ 2)))) / √(a + t ^ 2) ^ 2 = a / √(a + t ^ 2) ^ 3
  have := sq_sqrt (p t).le
  --> this : √(a + t ^ 2) ^ 2 = a + t ^ 2
  norm_num;field_simp;/-> ⊢ √(a + t ^ 2) ^ 2 - t ^ 2 = a -/ linarith
 have M := strictMono_of_hasDerivAt_pos D (fun t=>by positivity)
 --> M : StrictMono f
 have I : f '' Set.Ioi 0=Set.Ioo 0 1 := by
  ext u;constructor
  --> u : ℝ  ⊢ u ∈ f '' Set.Ioi 0 → u ∈ Set.Ioo 0 1
  · rintro ⟨t,(k:0<t),rfl⟩
    --> t : ℝ;  k : 0 < t  ⊢ f t ∈ Set.Ioo 0 1
    exact ⟨by positivity,(div_lt_one (by positivity)).2 (lt_sqrt_of_sq_lt (by linarith))⟩
  --> u : ℝ  ⊢ u ∈ Set.Ioo 0 1 → u ∈ f '' Set.Ioi 0
  · rintro ⟨k,l⟩
    --> k : 0 < u;  l : u < 1
    have q : 0<1-u^2 := by nlinarith
    refine ⟨u*√(a/(1-u^2)),Set.mem_Ioi.2 (by positivity),?_⟩
    --> ⊢ f (u * √(a / (1 - u ^ 2))) = u
    have : a+(u*√(a/(1-u^2)))^2=a/(1-u^2) := by rw [mul_pow,sq_sqrt (by positivity)];field_simp;/-> ⊢ 1 - u ^ 2 + u ^ 2 = 1 -/ ring
    simp only [f,this];/-> ⊢ u * √(a / (1 - u ^ 2)) / √(a / (1 - u ^ 2)) = u -/ field_simp
 unfold cl boys
 rw [intervalIntegral.integral_of_le zero_le_one,integral_Ioc_eq_integral_Ioo,←I,integral_image_eq_integral_abs_deriv_smul measurableSet_Ioi (fun t _=>(D t).hasDerivWithinAt) M.injective.injOn,←integral_const_mul]
 --> ⊢ … = ∫ (a_1 : ℝ) in Set.Ioi 0, 2 * π / a * |a / √(a + a_1 ^ 2) ^ 3| • (f a_1 ^ (2 * 0) * rexp (-(a * d) * f a_1 ^ 2))
 congr 1;ext t
 --> t : ℝ
 --> ⊢ 2 / √π * ov a (t ^ 2) d = 2 * π / a * |a / √(a + t ^ 2) ^ 3| • (f t ^ (2 * 0) * rexp (-(a * d) * f t ^ 2))
 rw [abs_of_pos (by positivity)]
 --> ⊢ 2 / √π * ov a (t ^ 2) d = 2 * π / a * (a / √(a + t ^ 2) ^ 3) • (f t ^ (2 * 0) * rexp (-(a * d) * f t ^ 2))
 simp only [ov,vol,f,div_pow,sq_sqrt (p t).le,sqrt_div pi_pos.le,smul_eq_mul,mul_zero,pow_zero]
 --> ⊢ 2 / √π * (rexp (-(a * t ^ 2 / (a + t ^ 2)) * d) * (√π ^ 3 / √(a + t ^ 2) ^ 3)) = 2 * π / a * (a / √(a + t ^ 2) ^ 3 * (1 * rexp (-(a * d) * (t ^ 2 / (a + t ^ 2)))))
 field_simp
 --> ⊢ √π ^ 2 = π
 rw [sq_sqrt pi_pos.le]
lemma fub {β} [MeasurableSpace β] (μ:Measure β) [SFinite μ] (f:β → Space → ℝ) {g:β → ℝ} (m:Measurable (Function.uncurry f)) (p:∀ t x,0 ≤ f t x) (h:∀ t,HI (f t) (g t)) (e:∫ t,g t ∂μ=a) (q:0<a) : Integrable (Function.uncurry f) (μ.prod volume) := by
 refine (integrable_prod_iff m.aestronglyMeasurable).2 ⟨.of_forall fun t=>(h t).1,?_⟩
 --> ⊢ Integrable (fun x => ∫ (y : Space), ‖Function.uncurry f (x, y)‖ ∂volume) μ
 simp only [Function.uncurry,norm_of_nonneg (p _ _),(h _).2]
 --> ⊢ Integrable (fun x => g x) μ
 exact .of_integral_ne_zero (e ▸ q.ne')
lemma GC (h : 0<a) (A B : Space) : HI (fun x=>G a A x/‖x-B‖) (cl a (‖A-B‖^2)) := by
 have k (t:ℝ) := (GO (a:=a) (b:=t^2) (by positivity) A B).mul (2/√π)
 --> k : ∀ (t : ℝ), HI (fun x => 2 / √π * (G a A x * G (t ^ 2) B x)) (2 / √π * ov a (t ^ 2) (‖A - B‖ ^ 2))
 have e := integral_integral_swap (fub _ _ (by unfold G Function.uncurry;fun_prop) (by intros;unfold G;positivity) k (sb h _) (clp h _))
 --> e : ∫ (x : ℝ) in Set.Ioi 0, ∫ (y : Space), 2 / √π * (G a A y * G (x ^ 2) B y) = ∫ (y : Space), ∫ (x : ℝ) in Set.Ioi 0, 2 / √π * (G a A y * G (x ^ 2) B y)
 simp only [(k _).2,sb h] at e
 --> e : cl a (‖A - B‖ ^ 2) = ∫ (y : Space), ∫ (x : ℝ) in Set.Ioi 0, 2 / √π * (G a A y * G (x ^ 2) B y)
 refine HP ?_ (clp h _)
 --> ⊢ ∫ (x : Space), G a A x / ‖x - B‖ = cl a (‖A - B‖ ^ 2)
 rw [e];congr 1;ext x
 --> x : Space  ⊢ G a A x / ‖x - B‖ = ∫ (x_1 : ℝ) in Set.Ioi 0, 2 / √π * (G a A x * G (x_1 ^ 2) B x)
 have (t:ℝ) : G (t^2) B x=exp (-(‖x-B‖^2)*t^2) := by unfold G;congr 1;/-> ⊢ -t ^ 2 * ‖x - B‖ ^ 2 = -‖x - B‖ ^ 2 * t ^ 2 -/ ring
 simp only [integral_const_mul,this,integral_gaussian_Ioi,sqrt_div pi_pos.le,sqrt_sq (norm_nonneg _)]
 --> ⊢ G a A x / ‖x - B‖ = 2 / √π * (G a A x * (√π / ‖x - B‖ / 2))
 field_simp
lemma G2 (h : 0<a) (l : 0<b) (A B) : HI (fun x:Space×Space=>G a A x.1*G b B x.2/‖x.1-x.2‖) (c2 a b (‖A-B‖^2)) := by
 have q : 0<a*b/(a+b) := by positivity
 have k (u:Space) : HI (fun y=>G a (A-u) y*G b B y/‖u‖) (vol (a+b)*(G (a*b/(a+b)) (A-B) u/‖u‖)) := by
  refine ((GO (add_pos h l) (A-u) B).mul (1/‖u‖)).eq (fun _=>by ring) ?_
  --> ⊢ vol (a + b) * (G (a * b / (a + b)) (A - B) u / ‖u‖) = 1 / ‖u‖ * ov a b (‖A - u - B‖ ^ 2)
  rw [ov,G,norm_sub_rev u,sub_right_comm];/-> ⊢ vol (a + b) * (rexp (-(a * b / (a + b)) * ‖A - u - B‖ ^ 2) / ‖u‖) = 1 / ‖u‖ * (rexp (-(a * b / (a + b)) * ‖A - u - B‖ ^ 2) * vol (a + b)) -/ ring
 have e := ((GC q (A-B) 0).mul (vol (a+b))).2
 --> e : ∫ (x : Space), (fun x => vol (a + b) * (G (a * b / (a + b)) (A - B) x / ‖x - 0‖)) x = vol (a + b) * cl (a * b / (a + b)) (‖A - B - 0‖ ^ 2)
 simp only [sub_zero] at e
 --> e : ∫ (x : Space), vol (a + b) * (G (a * b / (a + b)) (A - B) x / ‖x‖) = vol (a + b) * cl (a * b / (a + b)) (‖A - B‖ ^ 2)
 have p := mul_pos (vp (add_pos h l)) (clp q (‖A-B‖^2))
 --> p : 0 < vol (a + b) * cl (a * b / (a + b)) (‖A - B‖ ^ 2)
 have i := integral_prod _ (fub _ _ (by unfold G Function.uncurry;fun_prop) (by intros;unfold G;positivity) k e p)
 --> i : ∫ (z : Space × Space), Function.uncurry (fun t y => G a (A - t) y * G b B y / ‖t‖) z ∂volume.prod volume = ∫ (x : Space) (y : Space), Function.uncurry (fun t y => G a (A - t) y * G b B y / ‖t‖) (x, y)
 simp only [Function.uncurry,(k _).2,e] at i
 --> i : ∫ (z : Space × Space), G a (A - z.1) z.2 * G b B z.2 / ‖z.1‖ ∂volume.prod volume = vol (a + b) * cl (a * b / (a + b)) (‖A - B‖ ^ 2)
 refine HP (Eq.trans ?_ i) p
 --> ⊢ ∫ (x : Space × Space), G a A x.1 * G b B x.2 / ‖x.1 - x.2‖ = ∫ (z : Space × Space), G a (A - z.1) z.2 * G b B z.2 / ‖z.1‖ ∂volume.prod volume
 have m := measurePreserving_sub_prod (volume:Measure Space) volume
 --> m : MeasurePreserving (fun z => (z.1 - z.2, z.2)) (volume.prod volume) (volume.prod volume)
 rw [←m.map_eq,integral_map m.aemeasurable (Measurable.aestronglyMeasurable (by unfold G;/-> ⊢ Measurable fun z => rexp (-a * ‖z.2 - (A - z.1)‖ ^ 2) * rexp (-b * ‖z.2 - B‖ ^ 2) / ‖z.1‖ -/ fun_prop))]
 --> ⊢ … = ∫ (x : Space × Space), G a (A - (x.1 - x.2, x.2).1) (x.1 - x.2, x.2).2 * G b B (x.1 - x.2, x.2).2 / ‖(x.1 - x.2, x.2).1‖ ∂volume.prod volume
 congr 1;ext x;simp only [G];/-> x : Space × Space  ⊢ rexp (-a * ‖x.1 - A‖ ^ 2) * rexp (-b * ‖x.2 - B‖ ^ 2) / ‖x.1 - x.2‖ = rexp (-a * ‖x.2 - (A - (x.1 - x.2))‖ ^ 2) * rexp (-b * ‖x.2 - B‖ ^ 2) / ‖x.1 - x.2‖ -/ rw [show x.2-(A-(x.1-x.2))=x.1-A by abel]
lemma GM (h : 0<a) : HI (fun x:Space=>‖x‖^2*G a 0 x) (3/(2*a)*vol a) := by
 refine HP ?_ (mul_pos (by positivity) (vp h))
 --> ⊢ ∫ (x : Space), ‖x‖ ^ 2 * G a 0 x = 3 / (2 * a) * vol a
 rw [←(GI h 0).2];simp only [G,sub_zero]
 --> ⊢ ∫ (x : Space), ‖x‖ ^ 2 * rexp (-a * ‖x‖ ^ 2) = 3 / (2 * a) * ∫ (x : Space), rexp (-a * ‖x‖ ^ 2)
 rw [integral_fun_norm_addHaar volume (fun r=>r^2*exp (-a*r^2)),integral_fun_norm_addHaar volume (fun r=>exp (-a*r^2))]
 --> ⊢ Module.finrank ℝ Space • volume.real (Metric.ball 0 1) • ∫ (y : ℝ) in Set.Ioi 0, y ^ (Module.finrank ℝ Space - 1) • (y ^ 2 * rexp (-a * y ^ 2)) = 3 / (2 * a) * Module.finrank ℝ Space • volume.real (Metric.ball 0 1) • ∫ (y : ℝ) in Set.Ioi 0, y ^ (Module.finrank ℝ Space - 1) • rexp (-a * y ^ 2)
 have u := integral_rpow_mul_exp_neg_mul_rpow (p:=2) (q:=2) two_pos (by norm_num) h
 --> u : ∫ (x : ℝ) in Set.Ioi 0, x ^ 2 * rexp (-a * x ^ 2) = a ^ (-(2 + 1) / 2) * (1 / 2) * Gamma ((2 + 1) / 2)
 have v := integral_rpow_mul_exp_neg_mul_rpow (p:=2) (q:=4) two_pos (by norm_num) h
 --> v : ∫ (x : ℝ) in Set.Ioi 0, x ^ 4 * rexp (-a * x ^ 2) = a ^ (-(4 + 1) / 2) * (1 / 2) * Gamma ((4 + 1) / 2)
 rw [show ((4:ℝ)+1)/2=3/2+1 by norm_num,Gamma_add_one (by norm_num),show -((4:ℝ)+1)/2= -(3/2)-1 by norm_num,rpow_sub_one h.ne'] at v
 --> v : ∫ (x : ℝ) in Set.Ioi 0, x ^ 4 * rexp (-a * x ^ 2) = a ^ (-(3 / 2)) / a * (1 / 2) * (3 / 2 * Gamma (3 / 2))
 norm_num [←mul_assoc,←pow_add] at u v ⊢
 --> u : ∫ (x : ℝ) in Set.Ioi 0, x ^ 2 * rexp (-(a * x ^ 2)) = a ^ (-(3 / 2)) * (1 / 2) * Gamma (3 / 2)
 --> v : ∫ (x : ℝ) in Set.Ioi 0, x ^ 4 * rexp (-(a * x ^ 2)) = a ^ (-(3 / 2)) / a * (1 / 2) * (3 / 2) * Gamma (3 / 2)
 --> ⊢ 3 * volume.real (Metric.ball 0 1) * ∫ (y : ℝ) in Set.Ioi 0, y ^ 4 * rexp (-(a * y ^ 2)) = 3 / (2 * a) * 3 * volume.real (Metric.ball 0 1) * ∫ (y : ℝ) in Set.Ioi 0, y ^ 2 * rexp (-(a * y ^ 2))
 rw [u,v];/-> ⊢ 3 * volume.real (Metric.ball 0 1) * (a ^ (-(3 / 2)) / a * (1 / 2) * (3 / 2) * Gamma (3 / 2)) = … * (a ^ (-(3 / 2)) * (1 / 2) * Gamma (3 / 2)) -/ ring
lemma GK (h : 0<a) (P A B : Space) : HI (fun x:Space=>(∑ k,(x k-A k)*(x k-B k))*G a P x) ((3/(2*a)+∑ k,(P k-A k)*(P k-B k))*vol a) := by
 have o (k) : HI (fun x:Space=>x k*G a 0 x) 0 := by
  constructor
  --> ⊢ Integrable (fun x => x.ofLp k * G a 0 x) volume
  · refine ((GM h).add (GI h 0)).1.mono' (by unfold G;fun_prop) (.of_forall fun x=>?_)
    --> x : Space  ⊢ ‖x.ofLp k * G a 0 x‖ ≤ ‖x‖ ^ 2 * G a 0 x + G a 0 x
    rw [norm_mul,norm_of_nonneg (Gp ..).le,←add_one_mul]
    --> ⊢ ‖x.ofLp k‖ * G a 0 x ≤ (‖x‖ ^ 2 + 1) * G a 0 x
    exact mul_le_mul_of_nonneg_right (by nlinarith [PiLp.norm_apply_le x k,sq_nonneg (‖x‖-1)]) (Gp ..).le
  --> ⊢ ∫ (x : Space), (fun x => x.ofLp k * G a 0 x) x = 0
  · have := integral_neg_eq_self (fun x:Space=>x k*G a 0 x) volume
    --> this : ∫ (x : Space), (-x).ofLp k * G a 0 (-x) = ∫ (x : Space), x.ofLp k * G a 0 x
    simp [G,integral_neg] at this ⊢;/-> this : -∫ (a_1 : Space), a_1.ofLp k * rexp (-(a * ‖a_1‖ ^ 2)) = ∫ (x : Space), x.ofLp k * rexp (-(a * ‖x‖ ^ 2))  ⊢ ∫ (x : Space), x.ofLp k * rexp (-(a * ‖x‖ ^ 2)) = 0 -/ linarith
 have u := ((GM h).add (HS univ fun k _=>(o k).mul (2*P k-A k-B k))).add ((GI h 0).mul (∑ k,(P k-A k)*(P k-B k)))
 --> u : HI (fun x => ‖x‖ ^ 2 * G a 0 x + ∑ i, (2 * P.ofLp i - A.ofLp i - B.ofLp i) * (x.ofLp i * G a 0 x) + (∑ k, (P.ofLp k - A.ofLp k) * (P.ofLp k - B.ofLp k)) * G a 0 x) (3 / (2 * a) * vol a + ∑ i, (2 * P.ofLp i - A.ofLp i - B.ofLp i) * 0 + (∑ k, (P.ofLp k - A.ofLp k) * (P.ofLp k - B.ofLp k)) * vol a)
 have tr {f:Space → ℝ} {v} (u:HI f v) : HI (fun x=>f (x-P)) v := ⟨u.1.comp_sub_right P,(integral_sub_right_eq_self f P).trans u.2⟩
 refine (tr u).eq (fun x=>?_) ?_ <;> simp [G,ns,Fin.sum_univ_three] <;> ring
end
def ax (z:ℝ) : Space := !₂[0,0,z]
lemma axn (a b) : ‖ax a-ax b‖^2=(a-b)^2 := by rw [ns];simp [ax]
def C (n) := ax (zz n)
lemma CC : ‖C 0-C 1‖=3.747 := by
 rw [←sqrt_sq (norm_nonneg _),C,C,axn,sqrt_sq] <;> norm_num [zz]
abbrev X := Fin 19 → Space
lemma pot (x:X) : particles.potential x=(∑ i,∑ j∈Iio i,1/‖x i-x j‖)-(∑ i,(13*(1/‖x i-C 0‖)+6*(1/‖x i-C 1‖)))+78/3.747 := by
 have c (i:Fin 19) : (![-1,-1,-1,-1,-1,-1,-1,-1,-1,-1,-1,-1,-1,-1,-1,-1,-1,-1,-1] i:ℝ)= -1 := by fin_cases i <;> rfl
 have n : nuclei=[(13,C 0),(6,C 1)] := by simp [nuclei,C,ax,zz]
 simp only [particles,moving,c,n,←sum_sub_distrib]
 --> ⊢ ∑ x_1, (∑ x_2 < x_1, -1 * -1 / ‖x x_1 - x x_2‖ + (List.map (fun n => -1 * n.1 / ‖x x_1 - n.2‖) [(13, C 0), (6, C 1)]).sum) + nuclearRepulsion [(13, C 0), (6, C 1)] = ∑ x_1, (∑ j < x_1, 1 / ‖x x_1 - x j‖ - (13 * (1 / ‖x x_1 - C 0‖) + 6 * (1 / ‖x x_1 - C 1‖))) + 78 / 3.747
 congr 1
 --> ⊢ ∑ x_1, (∑ x_2 < x_1, -1 * -1 / ‖x x_1 - x x_2‖ + (List.map (fun n => -1 * n.1 / ‖x x_1 - n.2‖) [(13, C 0), (6, C 1)]).sum) = ∑ x_1, (∑ j < x_1, 1 / ‖x x_1 - x j‖ - (13 * (1 / ‖x x_1 - C 0‖) + 6 * (1 / ‖x x_1 - C 1‖)))
 · refine sum_congr rfl fun i _=>?_
   --> i : Fin 19;  x✝ : i ∈ univ
   --> ⊢ ∑ x_1 < i, -1 * -1 / ‖x i - x x_1‖ + (List.map (fun n => -1 * n.1 / ‖x i - n.2‖) [(13, C 0), (6, C 1)]).sum = ∑ j < i, 1 / ‖x i - x j‖ - (13 * (1 / ‖x i - C 0‖) + 6 * (1 / ‖x i - C 1‖))
   simp;/-> ⊢ ∑ x_1 < i, ‖x i - x x_1‖⁻¹ + (-13 / ‖x i - C 0‖ + -6 / ‖x i - C 1‖) = ∑ x_1 < i, ‖x i - x x_1‖⁻¹ - (13 * ‖x i - C 0‖⁻¹ + 6 * ‖x i - C 1‖⁻¹) -/ ring
 --> ⊢ nuclearRepulsion [(13, C 0), (6, C 1)] = 78 / 3.747
 · norm_num [nuclearRepulsion,CC]
def D (f:X → ℝ) (i:Fin 19) (k) (x:X) := fderiv ℝ f x (Pi.single i (ek k))
lemma kine (f x) : kinetic particles.mass f x=∑ i,∑ k,D f i k x^2/2 := by
 have this (i:Fin 19) : particles.mass i=1 := by fin_cases i <;> rfl
 simp only [kinetic,this,mul_one,D,ek]
lemma DL {f:X → ℝ} (h:ContDiff ℝ 1 f) {i k x v} (d:HasDerivAt (fun t:ℝ=>f (x+t • (Pi.single i (ek k):X))) v 0) : D f i k x=v :=
 HasDerivAt.unique ((h.differentiable one_ne_zero x).hasFDerivAt.hasLineDerivAt _) d
lemma Dc {f:X → ℝ} (h:ContDiff ℝ 1 f) (i k) : Continuous (D f i k) := (h.continuous_fderiv one_ne_zero).clm_apply continuous_const
def ph (x) := ∑ i∈range 20,co i*G (al i) (ax (zc i)) x
def dp (k) (x:Space) := ∑ i∈range 20,co i*(G (al i) (ax (zc i)) x*(-al i*(2*(x k-ax (zc i) k))))
@[fun_prop] lemma phc {n} : ContDiff ℝ n ph := by unfold ph;/-> ⊢ ContDiff ℝ n fun x => ∑ i ∈ range 20, co i * G (al i) (ax (zc i)) x -/ fun_prop
@[fun_prop] lemma phm : Continuous ph := (phc (n:=0)).continuous
def Ps (x:X) := ∏ i,ph (x i)/√nn
lemma Pc {n} : ContDiff ℝ n Ps := contDiff_prod fun i _=>by fun_prop
def rho (x) := ph x^2/nn
structure Up : Prop where
 a : ∀ i∈range 20,0<al i ∧ 0<co i
 n : 0<nn
section
variable (H:Up)
include H
lemma php (x) : 0<ph x := sum_pos (fun i h=>mul_pos (H.a i h).2 (Gp ..)) (by simp)
lemma Pp (x) : 0<Ps x := prod_pos fun _ _=>div_pos (php H _) (sqrt_pos.2 H.n)
lemma ap {i j} (h:i∈range 20) (k:j∈range 20) : 0<al i+al j := add_pos (H.a i h).1 (H.a j k).1
lemma pr {i j} (h:i∈range 20) (k:j∈range 20) (x) : (co i*G (al i) (ax (zc i)) x)*(co j*G (al j) (ax (zc j)) x)=ww i j*G (al i+al j) (ax (pp i j)) x := by
 have : mid (al i) (al j) (ax (zc i)) (ax (zc j))=ax (pp i j) := by
  ext k;fin_cases k <;> simp [mid,ax,pp];/-> ⊢ (al i + al j)⁻¹ * (al i * zc i) + (al i + al j)⁻¹ * (al j * zc j) = (al i * zc i + al j * zc j) / (al i + al j) -/ ring
 rw [mul_mul_mul_comm,GG (ap H h k),this,axn,ww];/-> ⊢ co i * co j * (rexp (-(al i * al j / (al i + al j)) * (zc i - zc j) ^ 2) * G (al i + al j) (ax (pp i j)) x) = co i * co j * rexp (-(al i * al j / (al i + al j)) * (zc i - zc j) ^ 2) * G (al i + al j) (ax (pp i j)) x -/ ring
lemma p2 (x) : ph x^2=∑ i∈range 20,∑ j∈range 20,ww i j*G (al i+al j) (ax (pp i j)) x := by
 rw [sq,ph,sum_mul_sum];/-> ⊢ ∑ i ∈ range 20, ∑ j ∈ range 20, co i * G (al i) (ax (zc i)) x * (co j * G (al j) (ax (zc j)) x) = … -/ exact sum_congr rfl fun i h=>sum_congr rfl fun j k=>pr H h k x
lemma r0 (x) : 0 ≤ rho x := div_nonneg (sq_nonneg _) H.n.le
lemma r1 : HI rho 1 := by
 have : HI (fun x=>ph x^2) nn := (HS _ fun i h=>HS _ fun j k=>(GI (ap H h k) (ax (pp i j))).mul (ww i j)).eq (p2 H) rfl
 exact (this.mul nn⁻¹).eq (fun x=>by unfold rho;ring) (by simp [H.n.ne'])
lemma rA (z) : HI (fun x=>rho x*(1/‖x-ax z‖)) (att z/nn) := by
 have : HI (fun x=>ph x^2/‖x-ax z‖) (att z) := (HS _ fun i h=>HS _ fun j k=>(GC (ap H h k) (ax (pp i j)) (ax z)).mul (ww i j)).eq (fun x=>by simp only [p2 H,sum_div,mul_div_assoc]) (by simp only [att,axn])
 exact (this.mul nn⁻¹).eq (fun x=>by unfold rho;ring) (by ring)
lemma rR : HI (fun x:Space×Space=>rho x.1*rho x.2*(1/‖x.1-x.2‖)) (rep/nn^2) := by
 have : HI (fun x:Space×Space=>ph x.1^2*ph x.2^2/‖x.1-x.2‖) rep := by
  refine (HS _ fun i h=>HS _ fun j k=>HS _ fun l u=>HS _ fun m v=>(G2 (ap H h k) (ap H u v) (ax (pp i j)) (ax (pp l m))).mul (ww i j*ww l m)).eq (fun x=>?_) (by simp only [rep,axn])
  --> x : Space × Space
  --> ⊢ … = ∑ i ∈ range 20, ∑ i_1 ∈ range 20, ∑ i_2 ∈ range 20, ∑ i_3 ∈ range 20, ww i i_1 * ww i_2 i_3 * (G (al i + al i_1) (ax (pp i i_1)) x.1 * G (al i_2 + al i_3) (ax (pp i_2 i_3)) x.2 / ‖x.1 - x.2‖)
  rw [p2 H x.1];simp only [sum_mul];simp only [p2 H,mul_sum,sum_div]
  --> ⊢ ∑ x_1 ∈ range 20, ∑ x_2 ∈ range 20, ∑ x_3 ∈ range 20, ∑ i ∈ range 20, ww x_1 x_2 * G (al x_1 + al x_2) (ax (pp x_1 x_2)) x.1 * (ww x_3 i * G (al x_3 + al i) (ax (pp x_3 i)) x.2) / ‖x.1 - x.2‖ = …
  iterate 4 refine sum_congr rfl fun _ _=>?_
  --> x✝⁷ : ℕ;  x✝⁶ : x✝⁷ ∈ range 20;  x✝⁵ : ℕ;  x✝⁴ : x✝⁵ ∈ range 20;  x✝³ : ℕ;  x✝² : x✝³ ∈ range 20
  --> x✝¹ : ℕ;  x✝ : x✝¹ ∈ range 20
  --> ⊢ ww x✝⁷ x✝⁵ * G (al x✝⁷ + al x✝⁵) (ax (pp x✝⁷ x✝⁵)) x.1 * (ww x✝³ x✝¹ * G (al x✝³ + al x✝¹) (ax (pp x✝³ x✝¹)) x.2) / ‖x.1 - x.2‖ = ww x✝⁷ x✝⁵ * ww x✝³ x✝¹ * (G (al x✝⁷ + al x✝⁵) (ax (pp x✝⁷ x✝⁵)) x.1 * G (al x✝³ + al x✝¹) (ax (pp x✝³ x✝¹)) x.2 / ‖x.1 - x.2‖)
  ring
 exact (this.mul (nn⁻¹^2)).eq (fun x=>by unfold rho;ring) (by ring)
lemma rK : HI (fun x=>rho x*∑ k,(dp k x/ph x)^2/2) (kin/nn) := by
 have : HI (fun x=>∑ k,dp k x^2/2) kin := by
  refine (HS _ fun i h=>HS _ fun j k=>(GK (ap H h k) (ax (pp i j)) (ax (zc i)) (ax (zc j))).mul (ww i j*(2*al i*al j))).eq (fun x=>?_) (by simp [kin,ax,Fin.sum_univ_three])
  --> x : Space
  --> ⊢ ∑ k, dp k x ^ 2 / 2 = ∑ i ∈ range 20, ∑ i_1 ∈ range 20, ww i i_1 * (2 * al i * al i_1) * ((∑ k, (x.ofLp k - (ax (zc i)).ofLp k) * (x.ofLp k - (ax (zc i_1)).ofLp k)) * G (al i + al i_1) (ax (pp i i_1)) x)
  simp only [dp,sq,sum_mul_sum,sum_div]
  rw [sum_comm];refine sum_congr rfl fun i h=>?_
  --> i : ℕ;  h : i ∈ range 20
  --> ⊢ ∑ x_1, ∑ i_1 ∈ range 20, co i * (G (al i) (ax (zc i)) x * (-al i * (2 * (x.ofLp x_1 - (ax (zc i)).ofLp x_1)))) * (co i_1 * (G (al i_1) (ax (zc i_1)) x * (-al i_1 * (2 * (x.ofLp x_1 - (ax (zc i_1)).ofLp x_1))))) / 2 = ∑ x_1 ∈ range 20, ww i x_1 * (2 * al i * al x_1) * ((∑ x_2, (x.ofLp x_2 - (ax (zc i)).ofLp x_2) * (x.ofLp x_2 - (ax (zc x_1)).ofLp x_2)) * G (al i + al x_1) (ax (pp i x_1)) x)
  rw [sum_comm];refine sum_congr rfl fun j l=>?_
  --> j : ℕ;  l : j ∈ range 20
  --> ⊢ ∑ x_1, … * (co j * (G (al j) (ax (zc j)) x * (-al j * (2 * (x.ofLp x_1 - (ax (zc j)).ofLp x_1))))) / 2 = ww i j * (2 * al i * al j) * ((∑ x_1, (x.ofLp x_1 - (ax (zc i)).ofLp x_1) * (x.ofLp x_1 - (ax (zc j)).ofLp x_1)) * G (al i + al j) (ax (pp i j)) x)
  rw [sum_mul,mul_sum];refine sum_congr rfl fun k _=>?_
  --> k : Fin 3;  x✝ : k ∈ univ
  --> ⊢ co i * (G (al i) (ax (zc i)) x * (-al i * (2 * (x.ofLp k - (ax (zc i)).ofLp k)))) * (co j * (G (al j) (ax (zc j)) x * (-al j * (2 * (x.ofLp k - (ax (zc j)).ofLp k))))) / 2 = ww i j * (2 * al i * al j) * ((x.ofLp k - (ax (zc i)).ofLp k) * (x.ofLp k - (ax (zc j)).ofLp k) * G (al i + al j) (ax (pp i j)) x)
  linear_combination 2*al i*al j*(x k-ax (zc i) k)*(x k-ax (zc j) k)*pr H h l x
 refine (this.mul nn⁻¹).eq (fun x=>?_) (by ring)
 --> x : Space  ⊢ rho x * ∑ k, (dp k x / ph x) ^ 2 / 2 = nn⁻¹ * ∑ k, dp k x ^ 2 / 2
 have := php H x
 --> this : 0 < ph x
 simp only [rho,Fin.sum_univ_three];/-> ⊢ ph x ^ 2 / nn * ((dp 0 x / ph x) ^ 2 / 2 + (dp 1 x / ph x) ^ 2 / 2 + (dp 2 x / ph x) ^ 2 / 2) = nn⁻¹ * (dp 0 x ^ 2 / 2 + dp 1 x ^ 2 / 2 + dp 2 x ^ 2 / 2) -/ field_simp
lemma P2 (x) : Ps x^2=∏ i,rho (x i) := by simp only [Ps,←Finset.prod_pow,div_pow,sq_sqrt H.n.le,rho]
lemma P1 : HI (fun x=>Ps x^2) 1 := HP (by simp only [P2 H];rw [integral_fintype_prod_volume_eq_prod (fun _=>rho)];simp [(r1 H).2]) one_pos
def wd {α} [MeasureSpace α] (f:α → ℝ) := volume.withDensity fun x=>ENNReal.ofReal (f x)
omit H in
lemma wa {α} [MeasureSpace α] {f:α → ℝ} (h:Integrable f) (p:∀ x,0 ≤ f x) {s} (m:MeasurableSet s) : wd f s=.ofReal (∫ x in s,f x) := by
 rw [wd,withDensity_apply _ m,ofReal_integral_eq_lintegral_ofReal h.restrict (.of_forall p)]
lemma prob : IsProbabilityMeasure (wd rho) := ⟨by simp [wa (r1 H).1 (r0 H) .univ,(r1 H).2]⟩
lemma wpi : Measure.pi (fun _=>wd rho)=wd (fun x=>Ps x^2) := by
 have := prob H
 --> this : IsProbabilityMeasure (wd rho)
 refine Measure.pi_eq fun s m=>?_
 --> s : Fin 19 → Set Space;  m : ∀ (i : Fin 19), MeasurableSet (s i)
 --> ⊢ (wd fun x => Ps x ^ 2) (Set.univ.pi s) = ∏ i, (wd rho) (s i)
 rw [wa (P1 H).1 (fun _=>sq_nonneg _) (.univ_pi m)]
 --> ⊢ ENNReal.ofReal (∫ (x : X) in Set.univ.pi s, Ps x ^ 2) = ∏ i, (wd rho) (s i)
 simp only [P2 H,wa (r1 H).1 (r0 H) (m _)]
 --> ⊢ ENNReal.ofReal (∫ (x : X) in Set.univ.pi s, ∏ i, rho (x i)) = ∏ x, ENNReal.ofReal (∫ (x : Space) in s x, rho x)
 rw [volume_pi,Measure.restrict_pi_pi,integral_fintype_prod_eq_prod (fun _=>rho),ENNReal.ofReal_prod_of_nonneg fun _ _=>integral_nonneg (r0 H)]
omit H in
lemma wi {α} [MeasureSpace α] {f g:α → ℝ} {v} (m:Measurable f) (p:∀ x,0 ≤ f x) : HI (fun x=>f x*g x) v ↔ Integrable g (wd f) ∧ ∫ x,g x ∂wd f=v := by
 rw [wd,integrable_withDensity_iff_integrable_smul' m.ennreal_ofReal (by simp),integral_withDensity_eq_integral_toReal_smul m.ennreal_ofReal (by simp)]
 --> ⊢ HI (fun x => f x * g x) v ↔ Integrable (fun x => (ENNReal.ofReal (f x)).toReal • g x) volume ∧ ∫ (x : α), (ENNReal.ofReal (f x)).toReal • g x = v
 simp [HI,p]
lemma marg {α} [MeasureSpace α] {f g:α → ℝ} {v} {T:X → α} (m:Measurable f) (p:∀ x,0 ≤ f x) (t:MeasurePreserving T (Measure.pi fun _=>wd rho) (wd f)) (h:HI (fun x=>f x*g x) v) : HI (fun x=>Ps x^2*g (T x)) v := by
 rw [wi m p,←t.map_eq] at h
 --> h : Integrable g (Measure.map T (Measure.pi fun x => wd rho)) ∧ ∫ (x : α), g x ∂Measure.map T (Measure.pi fun x => wd rho) = v
 rw [wi ((Pc (n:=0)).continuous.measurable.pow_const 2) (fun _=>sq_nonneg _),←wpi H]
 --> ⊢ Integrable (fun x => g (T x)) (Measure.pi fun x => wd rho) ∧ (∫ (x : X), g (T x) ∂Measure.pi fun x => wd rho) = v
 exact ⟨h.1.comp_measurable t.1,(integral_map t.aemeasurable h.1.1).symm.trans h.2⟩
lemma m1 {g:Space → ℝ} {v} (h:HI (fun x=>rho x*g x) v) (i) : HI (fun x=>Ps x^2*g (x i)) v := by
 have := prob H
 --> this : IsProbabilityMeasure (wd rho)
 exact marg H (by unfold rho;fun_prop) (r0 H) (measurePreserving_eval _ i) h
lemma m2 {i j} (h:j∈Iio i) : HI (fun x=>Ps x^2*(1/‖x i-x j‖)) (rep/nn^2) := by
 have := prob H
 --> this : IsProbabilityMeasure (wd rho)
 have m : Measurable rho := by unfold rho;/-> ⊢ Measurable fun x => ph x ^ 2 / nn -/ fun_prop
 refine marg H (T:=fun x=>(x i,x j)) (by fun_prop) (fun x=>mul_nonneg (r0 H _) (r0 H _)) ⟨by fun_prop,?_⟩ (rR H)
 --> ⊢ Measure.map (fun x => (x i, x j)) (Measure.pi fun x => wd rho) = wd fun x => rho x.1 * rho x.2
 have I := (ProbabilityTheory.iIndepFun_pi (μ:=fun _:Fin 19=>wd rho) (X:=fun _ x=>x) (fun _=>aemeasurable_id)).indepFun (mem_Iio.1 h).ne'
 --> I : ProbabilityTheory.IndepFun (fun ω => ω i) (fun ω => ω j) (Measure.pi fun x => wd rho)
 have e (i:Fin 19) := measurePreserving_eval (fun _=>wd rho) i
 --> e : ∀ (i : Fin 19), MeasurePreserving (Function.eval i) (Measure.pi fun x => wd rho) (wd rho)
 rw [(ProbabilityTheory.indepFun_iff_map_prod_eq_prod_map_map (e i).aemeasurable (e j).aemeasurable).1 I,(e i).2,(e j).2,wd,prod_withDensity m.ennreal_ofReal m.ennreal_ofReal]
 --> ⊢ ((volume.prod volume).withDensity fun z => ENNReal.ofReal (rho z.1) * ENNReal.ofReal (rho z.2)) = wd fun x => rho x.1 * rho x.2
 simp only [wd,ENNReal.ofReal_mul (r0 H _)];/-> ⊢ … = volume.withDensity fun z => ENNReal.ofReal (rho z.1) * ENNReal.ofReal (rho z.2) -/ rfl
lemma PD (i k x) : D Ps i k x=Ps x*(dp k (x i)/ph (x i)) := by
 have d : HasDerivAt (fun t:ℝ=>ph (x i+t • ek k)) (dp k (x i)) 0 :=
  HasDerivAt.fun_sum fun j _=>(((nd (ax (zc j)) (x i) k).const_mul (-al j)).exp.const_mul (co j)).congr_deriv (by simp [G])
 have e (t:ℝ) : Ps (x+t • (Pi.single i (ek k):X))=Ps x*(ph (x i+t • ek k)/ph (x i)) := by
  unfold Ps
  --> ⊢ ∏ i_1, ph ((x + t • Pi.single i (ek k)) i_1) / √nn = (∏ i, ph (x i) / √nn) * (ph (x i + t • ek k) / ph (x i))
  rw [←mul_prod_erase _ _ (mem_univ i),←mul_prod_erase _ _ (mem_univ i),prod_congr rfl (g:=fun j=>ph (x j)/√nn) (fun j h=>by simp [ne_of_mem_erase h])]
  --> ⊢ ph ((x + t • Pi.single i (ek k)) i) / √nn * ∏ j ∈ univ.erase i, ph (x j) / √nn = (ph (x i) / √nn * ∏ x_1 ∈ univ.erase i, ph (x x_1) / √nn) * (ph (x i + t • ek k) / ph (x i))
  have := php H (x i)
  --> this : 0 < ph (x i)
  simp only [Pi.add_apply,Pi.smul_apply,Pi.single_eq_same];/-> ⊢ ph (x i + t • ek k) / √nn * ∏ j ∈ univ.erase i, ph (x j) / √nn = (ph (x i) / √nn * ∏ j ∈ univ.erase i, ph (x j) / √nn) * (ph (x i + t • ek k) / ph (x i)) -/ field_simp
 apply DL Pc;simp only [e];/-> ⊢ HasDerivAt (fun t => Ps x * (ph (x i + t • ek k) / ph (x i))) (Ps x * (dp k (x i) / ph (x i))) 0 -/ exact (d.div_const _).const_mul _
lemma PK : HI (kinetic particles.mass Ps) (19*(kin/nn)) :=
 (HS univ fun i _=>m1 H (rK H) i).eq (fun x=>by simp only [kine,PD H,mul_sum,mul_pow,mul_div_assoc]) (by simp)
lemma PV : HI (fun x=>particles.potential x*Ps x^2) (171*(rep/nn^2)-19*(13*(att (zz 0)/nn)+6*(att (zz 1)/nn))+78/3.747) := by
 refine (((HS univ fun i _=>HS (Iio i) fun j h=>m2 H h).sub (HS univ fun i _=>((m1 H (rA H (zz 0)) i).mul 13).add ((m1 H (rA H (zz 1)) i).mul 6))).add ((P1 H).mul (78/3.747))).eq (fun x=>?_) ?_
 --> x : X
 --> ⊢ particles.potential x * Ps x ^ 2 = ∑ i, ∑ i_1 < i, Ps x ^ 2 * (1 / ‖x i - x i_1‖) - ∑ i, (13 * (Ps x ^ 2 * (1 / ‖x i - ax (zz 0)‖)) + 6 * (Ps x ^ 2 * (1 / ‖x i - ax (zz 1)‖))) + 78 / 3.747 * Ps x ^ 2
 · simp only [pot,C,sum_add_distrib,←mul_sum];/-> ⊢ (∑ i, ∑ j < i, 1 / ‖x i - x j‖ - (13 * ∑ i, 1 / ‖x i - ax (zz 0)‖ + 6 * ∑ i, 1 / ‖x i - ax (zz 1)‖) + 78 / 3.747) * Ps x ^ 2 = Ps x ^ 2 * ∑ i, ∑ i_1 < i, 1 / ‖x i - x i_1‖ - (13 * (Ps x ^ 2 * ∑ i, 1 / ‖x i - ax (zz 0)‖) + 6 * (Ps x ^ 2 * ∑ i, 1 / ‖x i - ax (zz 1)‖)) + 78 / 3.747 * Ps x ^ 2 -/ ring
 --> ⊢ … + 78 / 3.747 = ∑ i, ∑ i < i, rep / nn ^ 2 - ∑ i, (13 * (att (zz 0) / nn) + 6 * (att (zz 1) / nn)) + 78 / 3.747 * 1
 · simp only [sum_const,←sum_smul]
   --> ⊢ … = (∑ i, #(Iio i)) • (rep / nn ^ 2) - #univ • … + 78 / 3.747 * 1
   rw [show ∑ i:Fin 19,(Iio i).card=171 by decide];simp;/-> ⊢ … = 19 * (13 * (att (zz 0) / nn)) + 19 * (6 * (att (zz 1) / nn)) -/ try ring
lemma dom {f g:X → ℝ} (c:Continuous f) (s:HasCompactSupport f) (h:Integrable fun x=>Ps x^2*g x) : Integrable fun x=>f x^2*g x := by
 have k : Continuous fun x=>f x^2/Ps x^2 := (c.pow 2).div ((Pc (n:=0)).continuous.pow 2) fun x=>(pow_pos (Pp H x) 2).ne'
 obtain ⟨b,l⟩ := k.bounded_above_of_compact_support (s.mono (by intro x h e;/-> x : X;  h : x ∈ Function.support fun x => f x ^ 2 / Ps x ^ 2;  e : f x = 0  ⊢ False -/ simp [e] at h))
 --> b : ℝ;  l : ∀ (x : X), ‖f x ^ 2 / Ps x ^ 2‖ ≤ b
 refine (h.bdd_mul k.aestronglyMeasurable (.of_forall l)).congr (.of_forall fun x=>?_)
 --> x : X  ⊢ (fun x => f x ^ 2 / Ps x ^ 2 * (Ps x ^ 2 * g x)) x = (fun x => f x ^ 2 * g x) x
 have := Pp H x
 --> this : 0 < Ps x
 dsimp only;/-> ⊢ f x ^ 2 / Ps x ^ 2 * (Ps x ^ 2 * g x) = f x ^ 2 * g x -/ field_simp
end
lemma ci {f g:X → ℝ} (s:HasCompactSupport f) (c:Continuous g) (h:∀ x,f x=0 → g x=0) : Integrable g := c.integrable_of_hasCompactSupport (s.mono fun x=>mt (h x))
lemma allow (f:X → ℝ) (h:∀ (e:Equiv.Perm (Fin 19)) x,f (x ∘ e)=f x) : particles.Allowed f := by
 intro i j _ _ x
 --> i j : Fin 19;  a✝¹ : i ≠ j
 --> a✝ : ![0, 0, 0, 0, 0, 0, 0, 0, 0, 0, 0, 0, 0, 0, 0, 0, 0, 0, 0] i = ![0, 0, 0, 0, 0, 0, 0, 0, 0, 0, 0, 0, 0, 0, 0, 0, 0, 0, 0] j
 --> x : Fin 19 → Space
 --> ⊢ f (x ∘ ⇑(Equiv.swap i j)) = if ![0, 0, 0, 0, 0, 0, 0, 0, 0, 0, 0, 0, 0, 0, 0, 0, 0, 0, 0] i ∈ [0] then f x else -f x
 rw [if_pos (by clear * -;revert i;decide)];/-> ⊢ f (x ∘ ⇑(Equiv.swap i j)) = f x -/ exact h _ _
lemma cut : ∃ c:X → ℝ,ContDiff ℝ (⊤:ℕ∞) c ∧ HasCompactSupport c ∧ c 0=1 ∧ ∀ (e:Equiv.Perm (Fin 19)) x,c (x ∘ e)=c x := …  -- left out, as it's much like another proof
lemma dct {f:ℝ → X → ℝ} {b:X → ℝ} (i:Integrable b) (m:∀ t,Measurable (f t)) (h:∀ t,0<t → t<1 → ∀ x,|f t x| ≤ b x) (c:∀ x,ContinuousAt (f · x) 0) : Tendsto (fun t=>∫ x,f t x) (𝓝[>] 0) (𝓝 (∫ x,f 0 x)) := by
 refine tendsto_integral_filter_of_dominated_convergence b (.of_forall fun t=>(m t).aestronglyMeasurable) ?_ i (.of_forall fun x=>(c x).tendsto.mono_left nhdsWithin_le_nhds)
 --> ⊢ ∀ᶠ (n : ℝ) in 𝓝[>] 0, ∀ᵐ (a : X), ‖f n a‖ ≤ b a
 filter_upwards [Ioo_mem_nhdsGT (one_pos (α:=ℝ))] with t k using .of_forall (h t k.1 k.2)
lemma upper (H:Up) {u} (h:particles.energy Ps<u) : ∃ f,particles.IsState f ∧ particles.energy f<u := by
 obtain ⟨c,d,s,z,sy⟩ := cut
 --> c : X → ℝ;  d : ContDiff ℝ (↑⊤) c;  s : HasCompactSupport c;  z : c 0 = 1
 --> sy : ∀ (e : Equiv.Perm (Fin 19)) (x : Fin 19 → Space), c (x ∘ ⇑e) = c x
 have d1 : ContDiff ℝ 1 c := d.of_le (by simp)
 have c0 := d.continuous
 --> c0 : Continuous c
 have p0 := (Pc (n:=0)).continuous
 --> p0 : Continuous Ps
 have c1 := Dc d1
 --> c1 : ∀ (i : Fin 19) (k : Fin 3), Continuous (D c i k)
 have p1 := Dc Pc
 --> p1 : ∀ (i : Fin 19) (k : Fin 3), Continuous (D Ps i k)
 obtain ⟨A,a⟩ := c0.bounded_above_of_compact_support s
 --> A : ℝ;  a : ∀ (x : X), ‖c x‖ ≤ A
 choose B b using fun i k=>(c1 i k).bounded_above_of_compact_support (s.fderiv_apply ℝ _)
 --> B : Fin 19 → Fin 3 → ℝ;  b : ∀ (i : Fin 19) (k : Fin 3) (x : X), ‖D c i k x‖ ≤ B i k
 have sq {x y:ℝ} (h:‖x‖ ≤ y) : x^2 ≤ y^2 := sq_le_sq' (abs_le.1 h).1 (abs_le.1 h).2
 let e := fun (t:ℝ) (x:X)=>(∑ i,∑ k,(c (t • x)*D Ps i k x+Ps x*(t*D c i k (t • x)))^2/2)+c (t • x)^2*(particles.potential x*Ps x^2)
 have N := dct (f:=fun t x=>c (t • x)^2*Ps x^2) ((P1 H).mul (A^2)).1 (by intro t;fun_prop) (fun t _ _ x=>by rw [abs_of_nonneg (by positivity)];grw [sq (a _)]) (by intro x;/-> x : X  ⊢ ContinuousAt (fun x_1 => c (x_1 • x) ^ 2 * Ps x ^ 2) 0 -/ fun_prop)
 --> N : Tendsto (fun t => ∫ (x : X), c (t • x) ^ 2 * Ps x ^ 2) (𝓝[>] 0) (𝓝 (∫ (x : X), c (0 • x) ^ 2 * Ps x ^ 2))
 have E := dct (f:=e) ((((PK H).mul (2*A^2)).add (HS univ fun i _=>HS univ fun k _=>(P1 H).mul (B i k^2))).add ((HH (PV H).1.abs).mul (A^2))).1 (by intro t;simp only [e,pot];fun_prop) (fun t t0 t1 x=>by
  --> t : ℝ;  t0 : 0 < t;  t1 : t < 1;  x : X
  --> ⊢ |e t x| ≤ 2 * A ^ 2 * kinetic particles.mass Ps x + ∑ i, ∑ i_1, B i i_1 ^ 2 * Ps x ^ 2 + A ^ 2 * |particles.potential x * Ps x ^ 2|
  refine (abs_add_le _ _).trans (add_le_add ?_ ?_)
  --> ⊢ |∑ i, ∑ k, (c (t • x) * D Ps i k x + Ps x * (t * D c i k (t • x))) ^ 2 / 2| ≤ …
  · rw [abs_of_nonneg (by positivity)];simp only [kine,mul_sum,←sum_add_distrib]
    --> ⊢ … ≤ ∑ x_1, ∑ x_2, (2 * A ^ 2 * (D Ps x_1 x_2 x ^ 2 / 2) + B x_1 x_2 ^ 2 * Ps x ^ 2)
    refine sum_le_sum fun i _=>sum_le_sum fun k _=>?_
    --> i : Fin 19;  x✝¹ : i ∈ univ;  k : Fin 3;  x✝ : k ∈ univ
    --> ⊢ … ≤ 2 * A ^ 2 * (D Ps i k x ^ 2 / 2) + B i k ^ 2 * Ps x ^ 2
    have : (t*D c i k (t • x))^2 ≤ B i k^2 := by rw [mul_pow];grw [sq (b i k _),pow_le_one₀ t0.le t1.le];/-> ⊢ 1 * B i k ^ 2 ≤ B i k ^ 2 -/ simp
    nlinarith only [mul_le_mul_of_nonneg_right this (sq_nonneg (Ps x)),mul_le_mul_of_nonneg_right (sq (a (t • x))) (sq_nonneg (D Ps i k x)),sq_nonneg (c (t • x)*D Ps i k x-Ps x*(t*D c i k (t • x)))]
  --> ⊢ |c (t • x) ^ 2 * (particles.potential x * Ps x ^ 2)| ≤ A ^ 2 * |particles.potential x * Ps x ^ 2|
  · rw [abs_mul,abs_sq];grw [sq (a _)]) (by intro x;apply Continuous.continuousAt;simp only [e];/-> x : X  ⊢ Continuous fun x_1 => ∑ i, ∑ k, (c (x_1 • x) * D Ps i k x + Ps x * (x_1 * D c i k (x_1 • x))) ^ 2 / 2 + c (x_1 • x) ^ 2 * (particles.potential x * Ps x ^ 2) -/ fun_prop)
 --> E : Tendsto (fun t => ∫ (x : X), e t x) (𝓝[>] 0) (𝓝 (∫ (x : X), e 0 x))
 have e0 : ∫ x,e 0 x=particles.energy Ps := by simp [e,z,Particles.energy,kine]
 simp only [zero_smul,z,one_pow,one_mul,(P1 H).2] at N
 --> N : Tendsto (fun t => ∫ (x : X), c (t • x) ^ 2 * Ps x ^ 2) (𝓝[>] 0) (𝓝 1)
 rw [e0] at E
 --> E : Tendsto (fun t => ∫ (x : X), e t x) (𝓝[>] 0) (𝓝 (particles.energy Ps))
 obtain ⟨t,⟨l,n⟩,(t0:0<t)⟩ := ((((E.div N one_ne_zero).eventually_lt_const (u:=u) (by simpa using h)).and (N.eventually_const_lt one_pos)).and self_mem_nhdsWithin).exists
 --> t : ℝ;  t0 : 0 < t
 --> l : ((fun t => ∫ (x : X), e t x) / fun t => ∫ (x : X), c (t • x) ^ 2 * Ps x ^ 2) t < u
 --> n : 0 < ∫ (x : X), c (t • x) ^ 2 * Ps x ^ 2
 obtain ⟨r,hr⟩ : ∃ r:ℝ,r^2=(∫ x,c (t • x)^2*Ps x^2)⁻¹ := ⟨_,sq_sqrt (inv_pos.2 n).le⟩
 refine ⟨fun x=>r*(c (t • x)*Ps x),⟨contDiff_const.mul ((d.comp (by fun_prop)).mul Pc),((s.comp_smul t0.ne').mul_right).mul_left,allow _ fun p x=>?_,?_⟩,lt_of_eq_of_lt ?_ l⟩
 --> p : Equiv.Perm (Fin 19);  x : Fin 19 → Space
 --> ⊢ r * (c (t • x ∘ ⇑p) * Ps (x ∘ ⇑p)) = r * (c (t • x) * Ps x)
 · exact congrArg (r*·) (congrArg₂ (·*·) (sy p (t • x)) (Equiv.prod_comp p fun i=>ph (x i)/√nn))
 --> ⊢ ∫ (x : Fin 19 → Space), (fun x => r * (c (t • x) * Ps x)) x ^ 2 = 1
 · simp only [mul_pow,integral_const_mul,hr,inv_mul_cancel₀ n.ne']
 --> ⊢ (particles.energy fun x => r * (c (t • x) * Ps x)) = ((fun t => ∫ (x : X), e t x) / fun t => ∫ (x : X), c (t • x) ^ 2 * Ps x ^ 2) t
 · rw [Pi.div_apply,div_eq_inv_mul,←hr,←integral_const_mul]
   --> ⊢ (particles.energy fun x => r * (c (t • x) * Ps x)) = ∫ (a : X), r ^ 2 * e t a
   refine integral_congr_ae (.of_forall fun x=>?_)
   --> x : Fin 19 → Space
   --> ⊢ (fun x => kinetic particles.mass (fun x => r * (c (t • x) * Ps x)) x + particles.potential x * (fun x => r * (c (t • x) * Ps x)) x ^ 2) x = (fun a => r ^ 2 * e t a) x
   have q : HasFDerivAt (fun x=>r*(c (t • x)*Ps x)) _ x := (((d1.differentiable one_ne_zero (t • x)).hasFDerivAt.comp x ((hasFDerivAt_id x).const_smul t)).mul (Pc.differentiable one_ne_zero x).hasFDerivAt).const_mul r
   --> q : HasFDerivAt (fun x => r * (c (t • x) * Ps x)) (r • ((c ∘ HSMul.hSMul t) x • fderiv ℝ Ps x + Ps x • fderiv ℝ c (t • x) ∘SL (t • ContinuousLinearMap.id ℝ (Fin 19 → Space)))) x
   simp only [e,kine];rw [mul_add];simp only [mul_sum]
   --> ⊢ ∑ i, ∑ k, D (fun x => r * (c (t • x) * Ps x)) i k x ^ 2 / 2 + particles.potential x * (r * (c (t • x) * Ps x)) ^ 2 = ∑ x_1, ∑ i, r ^ 2 * ((c (t • x) * D Ps x_1 i x + Ps x * (t * D c x_1 i (t • x))) ^ 2 / 2) + r ^ 2 * (c (t • x) ^ 2 * (particles.potential x * Ps x ^ 2))
   refine congrArg₂ (·+·) (sum_congr rfl fun i _=>sum_congr rfl fun k _=>?_) (by ring)
   --> i : Fin 19;  x✝¹ : i ∈ univ;  k : Fin 3;  x✝ : k ∈ univ
   --> ⊢ … = r ^ 2 * ((c (t • x) * D Ps i k x + Ps x * (t * D c i k (t • x))) ^ 2 / 2)
   simp [D,q.fderiv];/-> ⊢ (r * (c (t • x) * (fderiv ℝ Ps x) (Pi.single i (ek k))) + r * (Ps x * (t * (fderiv ℝ c (t • x)) (Pi.single i (ek k))))) ^ 2 / 2 = r ^ 2 * ((c (t • x) * (fderiv ℝ Ps x) (Pi.single i (ek k)) + Ps x * (t * (fderiv ℝ c (t • x)) (Pi.single i (ek k)))) ^ 2 / 2) -/ ring
lemma grid (g:ℕ → ℝ) (N s) (a:g 0 ≤ s) (b:s<g N) : ∃ i<N,g i ≤ s ∧ s ≤ g (i+1) := by
 induction N with
 | zero => linarith
 | succ n ih =>
  by_cases h:s<g n
  · obtain ⟨i,k,l⟩ := ih h;exact ⟨i,by omega,l⟩
  · exact ⟨n,by omega,not_lt.1 h,b.le⟩
def ff (n p s) := ∑ j∈range 400,rp n j s p
lemma md (x:ℝ) : HasDerivAt (fun x:ℝ=>max x 0^2) (2*max x 0) x := …  -- left out, as it's proved elsewhere
lemma fd (n s) : HasDerivAt (ff n 2) (-2*ff n 1 s) s := by
 have d (k:ℝ) := (md (k-s)).comp s ((hasDerivAt_id' s).const_sub k)
 --> d : ∀ (k : ℝ), HasDerivAt ((fun x => max x 0 ^ 2) ∘ HSub.hSub k) (2 * max (k - s) 0 * -1) s
 unfold ff;rw [mul_sum]
 --> ⊢ HasDerivAt (fun s => ∑ j ∈ range 400, rp n j s 2) (∑ i ∈ range 400, -2 * rp n i s 1) s
 exact HasDerivAt.fun_sum fun j _=>(((d (kn n j)).sub (d (k0 n j))).const_mul (qq n j)).congr_deriv (by unfold rp;/-> j : ℕ;  x✝ : j ∈ range 400  ⊢ qq n j * (2 * max (kn n j - s) 0 * -1 - 2 * max (k0 n j - s) 0 * -1) = -2 * (qq n j * (max (kn n j - s) 0 ^ 1 - max (k0 n j - s) 0 ^ 1)) -/ ring)
lemma fc (n) : ContDiff ℝ 1 (ff n 2) := contDiff_one_iff_deriv.2 ⟨fun s=>(fd n s).differentiableAt,by rw [funext fun s=>(fd n s).deriv];unfold ff rp;/-> ⊢ Continuous fun s => -2 * ∑ j ∈ range 400, qq n j * (max (kn n j - s) 0 ^ 1 - max (k0 n j - s) 0 ^ 1) -/ fun_prop⟩
lemma fb {n a b s} (h:∀ j<400,k0 n j ≤ kn n j) (l:a ≤ s) (r:s ≤ b) (p) (e:p=1∨p=2) : lo n a b p ≤ ff n p s ∧ ff n p s ≤ hi n a b p := by
 have m {u v a b:ℝ} (h:u ≤ v) (l:a ≤ b) : max (v-b) 0^p-max (u-b) 0^p ≤ max (v-a) 0^p-max (u-a) 0^p := by
  rcases e with rfl|rfl <;> simp only [max_def] <;> split_ifs <;> nlinarith
 have k (j) (q:j∈range 400) : rp n j s p∈Set.uIcc (rp n j a p) (rp n j b p) := by
  have u := m (h j (mem_range.1 q)) l
  --> u : max (kn n j - s) 0 ^ p - max (k0 n j - s) 0 ^ p ≤ max (kn n j - a) 0 ^ p - max (k0 n j - a) 0 ^ p
  have v := m (h j (mem_range.1 q)) r
  --> v : max (kn n j - b) 0 ^ p - max (k0 n j - b) 0 ^ p ≤ max (kn n j - s) 0 ^ p - max (k0 n j - s) 0 ^ p
  rw [Set.mem_uIcc]
  --> ⊢ rp n j a p ≤ rp n j s p ∧ rp n j s p ≤ rp n j b p ∨ rp n j b p ≤ rp n j s p ∧ rp n j s p ≤ rp n j a p
  rcases le_total 0 (qq n j) with w|w
  --> w : 0 ≤ qq n j
  · exact .inr ⟨mul_le_mul_of_nonneg_left v w,mul_le_mul_of_nonneg_left u w⟩
  --> w : qq n j ≤ 0
  · exact .inl ⟨mul_le_mul_of_nonpos_left u w,mul_le_mul_of_nonpos_left v w⟩
 exact ⟨sum_le_sum fun j q=>(k j q).1,sum_le_sum fun j q=>(k j q).2⟩
def sr (e:ℝ) (n) (x:Space) := √(‖x-C n‖^2+e)
def FF (e n k) (x:Space) := (x k-C n k)*(ff n 2 (sr e n x)/sr e n x)
def dF (e n k) (x:Space) := ff n 2 (sr e n x)/sr e n x+(x k-C n k)^2*((-2*ff n 1 (sr e n x)*sr e n x-ff n 2 (sr e n x))/sr e n x^3)
section
variable {e:ℝ} (h:0<e)
include h
lemma sp (n x) : 0<sr e n x := by unfold sr;/-> ⊢ 0 < √(‖x - C n‖ ^ 2 + e) -/ positivity
lemma sg (n x) : ‖x-C n‖ ≤ sr e n x := le_sqrt_of_sq_le (by linarith)
lemma Fc (n k) : ContDiff ℝ 1 (FF e n k) := by
 have s : ContDiff ℝ 1 (sr e n) := ((nc _).add contDiff_const).sqrt fun x=>by positivity
 exact ContDiff.mul (by fun_prop) (((fc n).comp s).div s fun x=>(sp h n x).ne')
lemma Fd (n k x) : HasDerivAt (fun t:ℝ=>FF e n k (x+t • ek k)) (dF e n k x) 0 := by
 have s : HasDerivAt (fun t:ℝ=>sr e n (x+t • ek k)) ((x k-C n k)/sr e n x) 0 := (((nd (C n) x k).add_const e).sqrt (by positivity)).congr_deriv (by simp [sr];/-> ⊢ 2 * (x.ofLp k - (C n).ofLp k) / (2 * √(‖x - C n‖ ^ 2 + e)) = (x.ofLp k - (C n).ofLp k) / √(‖x - C n‖ ^ 2 + e) -/ field_simp)
 have l : HasDerivAt (fun t:ℝ=>(x+t • ek k) k-C n k) 1 0 := by simp [ek];/-> ⊢ HasDerivAt (HAdd.hAdd (x.ofLp k)) 1 0 -/ exact (hasDerivAt_id' (0:ℝ)).const_add _
 refine (l.mul (((fd n _).comp 0 s).div s (sp h _ _).ne')).congr_deriv ?_
 --> ⊢ 1 * ((ff n 2 ∘ fun t => sr e n (x + t • ek k)) / fun t => sr e n (x + t • ek k)) 0 + ((x + 0 • ek k).ofLp k - (C n).ofLp k) * ((-2 * ff n 1 (sr e n (x + 0 • ek k)) * ((x.ofLp k - (C n).ofLp k) / sr e n x) * sr e n (x + 0 • ek k) - (ff n 2 ∘ fun t => sr e n (x + t • ek k)) 0 * ((x.ofLp k - (C n).ofLp k) / sr e n x)) / sr e n (x + 0 • ek k) ^ 2) = dF e n k x
 have := sp h n x
 --> this : 0 < sr e n x
 simp [dF];/-> ⊢ (x.ofLp k - (C n).ofLp k) * ((-(2 * ff n 1 (sr e n x) * … * sr e n x) - ff n 2 (sr e n x) * …) / sr e n x ^ 2) = (x.ofLp k - (C n).ofLp k) ^ 2 * ((-(2 * ff n 1 (sr e n x) * sr e n x) - ff n 2 (sr e n x)) / sr e n x ^ 3) -/ field_simp
end
lemma ibp {f g:X → ℝ} (c:ContDiff ℝ 1 f) (s:HasCompactSupport f) (d:ContDiff ℝ 1 g) (i k) : HI (fun x=>f x^2*D g i k x+2*f x*D f i k x*g x) 0 := by
 have c0 := c.continuous
 --> c0 : Continuous f
 have d0 := d.continuous
 --> d0 : Continuous g
 have c1 := Dc c i k
 --> c1 : Continuous (D f i k)
 have d1 := Dc d i k
 --> d1 : Continuous (D g i k)
 have e (x) : fderiv ℝ (fun x=>f x^2) x (Pi.single i (ek k))=2*f x*D f i k x := by
  rw [((c.differentiable one_ne_zero x).hasFDerivAt.pow 2).fderiv];/-> ⊢ ((2 • f x ^ (2 - 1)) • fderiv ℝ f x) (Pi.single i (ek k)) = 2 * f x * D f i k x -/ simp [D]
 have a : Integrable fun x=>f x^2*D g i k x := ci s (by fun_prop) (by simp +contextual)
 have b : Integrable fun x=>2*f x*D f i k x*g x := ci s (by fun_prop) (by simp +contextual)
 have q := integral_mul_fderiv_eq_neg_fderiv_mul_of_integrable (μ:=volume) (f:=fun x=>f x^2) (g:=g) (v:=Pi.single i (ek k)) (by simpa only [e] using b) a (ci s (by fun_prop) (by simp +contextual)) (fun x _=>(c.pow 2).differentiable one_ne_zero x) (fun x _=>d.differentiable one_ne_zero x)
 --> q : ∫ (x : X), f x ^ 2 * (fderiv ℝ g x) (Pi.single i (ek k)) = -∫ (x : X), (fderiv ℝ (fun x => f x ^ 2) x) (Pi.single i (ek k)) * g x
 simp only [e] at q
 --> q : ∫ (x : X), f x ^ 2 * (fderiv ℝ g x) (Pi.single i (ek k)) = -∫ (x : X), 2 * f x * D f i k x * g x
 exact ((HH a).add (HH b)).eq (fun _=>rfl) (eq_neg_iff_add_eq_zero.1 q).symm
lemma sqs {n} (f:Fin n → ℝ) : (∑ i,f i)^2=∑ i,f i*f i+2*∑ i,∑ j∈Iio i,f i*f j := by
 have e (i j) : f i*f j=(if i=j then f i*f j else 0)+(if j < i then f i*f j else 0)+(if i<j then f j*f i else 0) := by split_ifs <;> first | omega | ring
 rw [sq,sum_mul_sum,sum_congr rfl fun i _=>sum_congr rfl fun j _=>e i j]
 --> ⊢ ∑ i, ∑ j, (((if i = j then f i * f j else 0) + if j < i then f i * f j else 0) + if i < j then f j * f i else 0) = …
 simp only [sum_add_distrib]
 --> ⊢ (((∑ x, ∑ x_1, if x = x_1 then f x * f x_1 else 0) + ∑ x, ∑ x_1, if x_1 < x then f x * f x_1 else 0) + ∑ x, ∑ x_1, if x < x_1 then f x_1 * f x else 0) = …
 rw [sum_comm (f:=fun i j=>if i<j then f j*f i else 0)]
 --> ⊢ (… + ∑ y, ∑ x, if x < y then f y * f x else 0) = …
 simp only [sum_ite_eq,mem_univ,if_true]
 --> ⊢ ((∑ x, f x * f x + …) + ∑ x, ∑ x_1, if x_1 < x then f x * f x_1 else 0) = ∑ x, f x * f x + 2 * ∑ i, ∑ j < i, f i * f j
 simp only [←sum_filter,filter_gt_eq_Iio];/-> ⊢ ∑ x, f x * f x + ∑ x, ∑ x_1 < x, f x * f x_1 + ∑ x, ∑ x_1 < x, f x * f x_1 = ∑ x, f x * f x + 2 * ∑ x, ∑ x_1 < x, f x * f x_1 -/ ring
def ut (k) (x:Space) := ∑ n∈range 2,uu n k ‖x-C n‖
lemma iz (a b:ℝ) [Decidable (a=0)] : a*(if a=0 then 0 else b)=a*b := by split_ifs <;> simp [*]
lemma ons {k} (t:0<tt k) (p:∀ n∈range 2,∀ m∈range 10,0<aa n k m) (x:X) (a:Fin 19 → ℝ) : 2*∑ i,a i*ut k (x i) ≤ ∑ i,a i*a i+2*(∑ i,∑ j∈Iio i,a i*a j*G (tt k) (x j) (x i))+QQ k := by
 have T : 0<2*tt k := by positivity
 let v := (vol (2*tt k+2*tt k))⁻¹
 have v0 := vp (add_pos T T)
 --> v0 : 0 < vol (2 * tt k + 2 * tt k)
 let g := fun i z=>a i*G (2*tt k) (x i) z
 let b := fun z=>∑ n∈range 2,∑ m∈range 10,dd n k m*G (aa n k m) (C n) z
 have A (i j) : HI (fun z=>v*(g i z*g j z)) (a i*a j*G (tt k) (x j) (x i)) := by
  refine ((GO (add_pos T T) (x i) (x j)).mul (v*a i*a j)).eq (fun z=>by simp only [g];ring) ?_
  --> ⊢ a i * a j * G (tt k) (x j) (x i) = v * a i * a j * ov (2 * tt k) (2 * tt k) (‖x i - x j‖ ^ 2)
  rw [ov,show 2*tt k*(2*tt k)/(2*tt k+2*tt k)=tt k by field_simp;ring,G]
  --> ⊢ a i * a j * rexp (-tt k * ‖x i - x j‖ ^ 2) = v * a i * a j * (rexp (-tt k * ‖x i - x j‖ ^ 2) * vol (2 * tt k + 2 * tt k))
  linear_combination -(a i*a j*exp (-tt k*‖x i-x j‖^2))*(inv_mul_cancel₀ v0.ne')
 have B (i) : HI (fun z=>v*(g i z*b z)) (a i*ut k (x i)) := by
  refine ((HS _ fun n h=>(HS _ fun m l=>(GO (add_pos T (p n h m l)) (x i) (C n)).mul (dd n k m)).mul v).mul (a i)).eq (fun z=>?_) (by simp only [ut,uu,iz,v,div_eq_inv_mul])
  --> z : Space
  --> ⊢ v * (g i z * b z) = a i * ∑ i_1 ∈ range 2, v * ∑ i_2 ∈ range 10, dd i_1 k i_2 * (G (2 * tt k) (x i) z * G (aa i_1 k i_2) (C i_1) z)
  simp only [g,b,mul_sum];iterate 2 refine sum_congr rfl fun _ _=>?_
  --> x✝² : x✝³ ∈ range 2;  x✝ : x✝¹ ∈ range 10
  --> ⊢ v * (a i * G (2 * tt k) (x i) z * (dd x✝³ k x✝¹ * G (aa x✝³ k x✝¹) (C x✝³) z)) = a i * (v * (dd x✝³ k x✝¹ * (G (2 * tt k) (x i) z * G (aa x✝³ k x✝¹) (C x✝³) z)))
  ring
 have Q : HI (fun z=>v*(b z*b z)) (QQ k) := by
  refine ((HS _ fun n h=>HS _ fun m l=>HS _ fun i u=>HS _ fun j w=>(GO (add_pos (p n h m l) (p i u j w)) (C n) (C i)).mul (dd n k m*dd i k j)).mul v).eq (fun z=>?_) (by simp only [QQ,C,axn,v,div_eq_inv_mul])
  --> z : Space
  --> ⊢ v * (b z * b z) = v * ∑ i ∈ range 2, ∑ i_1 ∈ range 10, ∑ i_2 ∈ range 2, ∑ i_3 ∈ range 10, dd i k i_1 * dd i_2 k i_3 * (G (aa i k i_1) (C i) z * G (aa i_2 k i_3) (C i_2) z)
  simp only [b,sum_mul];simp only [mul_sum];iterate 4 refine sum_congr rfl fun _ _=>?_
  --> x✝⁶ : x✝⁷ ∈ range 2;  x✝⁴ : x✝⁵ ∈ range 10;  x✝² : x✝³ ∈ range 2;  x✝ : x✝¹ ∈ range 10
  --> ⊢ v * (dd x✝⁷ k x✝⁵ * G (aa x✝⁷ k x✝⁵) (C x✝⁷) z * (dd x✝³ k x✝¹ * G (aa x✝³ k x✝¹) (C x✝³) z)) = v * (dd x✝⁷ k x✝⁵ * dd x✝³ k x✝¹ * (G (aa x✝⁷ k x✝⁵) (C x✝⁷) z * G (aa x✝³ k x✝¹) (C x✝³) z))
  ring
 have := ((HS univ fun i _=>B i).mul 2).le (((HS univ fun i _=>A i i).add ((HS univ fun i _=>HS (Iio i) fun j _=>A i j).mul 2)).add Q) (.of_forall fun z=>by
  --> z : Space
  --> ⊢ 2 * ∑ i, v * (g i z * b z) ≤ ∑ i, v * (g i z * g i z) + 2 * ∑ i, ∑ i_1 < i, v * (g i z * g i_1 z) + v * (b z * b z)
  simp only [←mul_sum _ _ v,←sum_mul _ _ (b z)]
  --> ⊢ 2 * (v * ((∑ i, g i z) * b z)) ≤ v * ∑ i, g i z * g i z + 2 * (v * ∑ i, ∑ i_1 < i, g i z * g i_1 z) + v * (b z * b z)
  have : 0 ≤ v*(∑ i,g i z-b z)^2 := by positivity
  linear_combination this+v*sqs (g · z))
 --> this : 2 * ∑ i, a i * ut k (x i) ≤ ∑ i, a i * a i * G (tt k) (x i) (x i) + 2 * ∑ i, ∑ i_1 < i, a i * a i_1 * G (tt k) (x i_1) (x i) + QQ k
 simpa [G] using this
lemma hm (k) {a b} (p:0 ≤ a) (h:a ≤ b) : hub k a ≤ hub k b := by
 simp only [hub,min_def];/-> ⊢ (if k < 24 then a else (if a ≤ 1 then a else 1) * a - (if a ≤ 1 then a else 1) ^ 2 / 2) ≤ if k < 24 then b else (if b ≤ 1 then b else 1) * b - (if b ≤ 1 then b else 1) ^ 2 / 2 -/ split_ifs <;> nlinarith
lemma hs (k) {u v} (p:0 ≤ u) (q:0 ≤ v) : ∃ a:ℝ,0 ≤ a ∧ a ≤ 1 ∧ hub k u+hub k v ≤ a*(u+v)-a*a/2+off k := by
 unfold hub off;split_ifs
 --> h✝ : k < 24  ⊢ ∃ a, 0 ≤ a ∧ a ≤ 1 ∧ u + v ≤ a * (u + v) - a * a / 2 + 0.5
 · exact ⟨1,zero_le_one,le_rfl,by norm_num⟩
 --> h✝ : ¬k < 24
 --> ⊢ ∃ a, 0 ≤ a ∧ a ≤ 1 ∧ min u 1 * u - min u 1 ^ 2 / 2 + (min v 1 * v - min v 1 ^ 2 / 2) ≤ a * (u + v) - a * a / 2 + 0
 · refine ⟨min (u+v) 1,by positivity,min_le_right _ _,?_⟩
   --> ⊢ … ≤ min (u + v) 1 * (u + v) - min (u + v) 1 * min (u + v) 1 / 2 + 0
   simp only [min_def];/-> ⊢ (if u ≤ 1 then u else 1) * u - (if u ≤ 1 then u else 1) ^ 2 / 2 + ((if v ≤ 1 then v else 1) * v - (if v ≤ 1 then v else 1) ^ 2 / 2) ≤ (if u + v ≤ 1 then u + v else 1) * (u + v) - ((if u + v ≤ 1 then u + v else 1) * if u + v ≤ 1 then u + v else 1) / 2 + 0 -/ split_ifs <;> nlinarith
lemma gr0 (i) : 0 ≤ gr i := by unfold gr;positivity
section
variable (H:Facts)
include H
lemma up : Up := by
 obtain ⟨_,_,_,_,_,_,_,_,_,_,a,b,_⟩ := H
 --> left✝⁹ : ∀ k < 36, 0 < tt k ∧ 0 ≤ cc k
 --> left✝⁸ : ∀ n < 2, ∀ k < 36, ∀ m < 10, 0 < aa n k m ∧ 0 ≤ dd n k m
 --> left✝⁷ : ∀ n < 2, ∀ j < 400, k0 n j ≤ kn n j ∧ kn n j ≤ bb n
 --> left✝⁶ : ∀ n < 2, ∀ i < 500000, ch n ≤ cell n (g2 n i) (g2 n (i + 1))
 --> left✝⁵ : ∀ n < 2, ∀ i < 50000, ch n ≤ (bb n + gr (40 * i)) * (UU n (bb n + gr (40 * (i + 1))) - de n)
 --> left✝⁴ : ∀ n < 2, 0 < bb n ∧ de n ≤ 0 ∧ ee n ≤ de n ∧ ch n ≤ -de n * 1000
 --> left✝³ : ∀ i < 6000000, gr (i + 1) * ∑ k ∈ range 36, cc k * rexp (-tt k * gr i ^ 2) ≤ 1
 --> left✝² : ∑ k ∈ range 36, cc k / tt k ≤ 27000;  left✝¹ : bb 0 + bb 1 < 3.747
 --> left✝ : -751.383 ≤ 19 * min (ee 0 + de 1) (ee 1 + de 0) - ∑ k ∈ range 36, cc k * (19 * off k + QQ k / 2) + 78 / 3.747
 --> a : ∀ i < 20, 0 < al i ∧ 0 < co i;  b : 0 < nn
 --> right✝ : 171 * (rep / nn ^ 2) + 19 * ((kin - 13 * att (zz 0) - 6 * att (zz 1)) / nn) + 78 / 3.747 < -622.036 ∧ True
 exact ⟨fun i h=>a i (mem_range.1 h),b⟩
lemma um {n k a b} (h:n<2) (l:k<36) (p:0 ≤ a) (q:a ≤ b) : 0 ≤ uu n k b ∧ uu n k b ≤ uu n k a := by
 have t := (H.1 k l).1
 --> t : 0 < tt k
 simp only [uu,iz,sum_div,ov,vol,neg_mul]
 refine ⟨sum_nonneg fun m w=>?_,sum_le_sum fun m w=>?_⟩ <;> obtain ⟨u,v⟩ := H.2.1 n h k l m (mem_range.1 w)
 --> m : ℕ;  w : m ∈ range 10;  u : 0 < aa n k m;  v : 0 ≤ dd n k m
 --> ⊢ 0 ≤ dd n k m * (rexp (-(2 * tt k * aa n k m / (2 * tt k + aa n k m) * b ^ 2)) * √(π / (2 * tt k + aa n k m)) ^ 3) / √(π / (2 * tt k + 2 * tt k)) ^ 3
 · positivity
 --> m : ℕ;  w : m ∈ range 10;  u : 0 < aa n k m;  v : 0 ≤ dd n k m
 --> ⊢ dd n k m * (rexp (-(2 * tt k * aa n k m / (2 * tt k + aa n k m) * b ^ 2)) * √(π / (2 * tt k + aa n k m)) ^ 3) / √(π / (2 * tt k + 2 * tt k)) ^ 3 ≤ dd n k m * (rexp (-(2 * tt k * aa n k m / (2 * tt k + aa n k m) * a ^ 2)) * √(π / (2 * tt k + aa n k m)) ^ 3) / √(π / (2 * tt k + 2 * tt k)) ^ 3
 · gcongr
lemma Um {n a b} (h:n<2) (p:0 ≤ a) (q:a ≤ b) : 0 ≤ UU n b ∧ UU n b ≤ UU n a := by
 refine ⟨sum_nonneg fun k l=>?_,sum_le_sum fun k l=>?_⟩ <;> rw [mem_range] at l <;> have u := um H h l p q
 --> k : ℕ;  l : k < 36;  u : 0 ≤ uu n k b ∧ uu n k b ≤ uu n k a  ⊢ 0 ≤ cc k * hub k (uu n k b)
 · exact mul_nonneg (H.1 k l).2 (le_trans (by simp [hub]) (hm k le_rfl u.1))
 --> k : ℕ;  l : k < 36;  u : 0 ≤ uu n k b ∧ uu n k b ≤ uu n k a
 --> ⊢ cc k * hub k (uu n k b) ≤ cc k * hub k (uu n k a)
 · exact mul_le_mul_of_nonneg_left (hm k u.1 u.2) (H.1 k l).2
lemma wle {r:ℝ} (p:0<r) : ∑ k∈range 36,cc k*exp (-tt k*r^2) ≤ 1/r := by
 obtain ⟨t,_,_,_,_,_,a,b,_⟩ := H
 --> t : ∀ k < 36, 0 < tt k ∧ 0 ≤ cc k;  left✝⁴ : ∀ n < 2, ∀ k < 36, ∀ m < 10, 0 < aa n k m ∧ 0 ≤ dd n k m
 --> left✝³ : ∀ n < 2, ∀ j < 400, k0 n j ≤ kn n j ∧ kn n j ≤ bb n
 --> left✝² : ∀ n < 2, ∀ i < 500000, ch n ≤ cell n (g2 n i) (g2 n (i + 1))
 --> left✝¹ : ∀ n < 2, ∀ i < 50000, ch n ≤ (bb n + gr (40 * i)) * (UU n (bb n + gr (40 * (i + 1))) - de n)
 --> left✝ : ∀ n < 2, 0 < bb n ∧ de n ≤ 0 ∧ ee n ≤ de n ∧ ch n ≤ -de n * 1000
 --> a : ∀ i < 6000000, gr (i + 1) * ∑ k ∈ range 36, cc k * rexp (-tt k * gr i ^ 2) ≤ 1
 --> b : ∑ k ∈ range 36, cc k / tt k ≤ 27000
 --> right✝ : bb 0 + bb 1 < 3.747 ∧ -751.383 ≤ 19 * min (ee 0 + de 1) (ee 1 + de 0) - ∑ k ∈ range 36, cc k * (19 * off k + QQ k / 2) + 78 / 3.747 ∧ (∀ i < 20, 0 < al i ∧ 0 < co i) ∧ 0 < nn ∧ 171 * (rep / nn ^ 2) + 19 * ((kin - 13 * att (zz 0) - 6 * att (zz 1)) / nn) + 78 / 3.747 < -622.036 ∧ True
 simp only [←mem_range] at t
 --> t : ∀ k ∈ range 36, 0 < tt k ∧ 0 ≤ cc k
 by_cases h:r<27000
 --> h : r < 27000
 · obtain ⟨i,l,u,v⟩ := grid gr 6000000 r (by simpa [gr] using p.le) (by norm_num [gr,h])
   --> i : ℕ;  l : i < 6000000;  u : gr i ≤ r;  v : r ≤ gr (i + 1)
   rw [le_div_iff₀' p]
   --> ⊢ r * ∑ k ∈ range 36, cc k * rexp (-tt k * r ^ 2) ≤ 1
   refine (mul_le_mul v (sum_le_sum fun k w=>?_) (sum_nonneg fun k w=>mul_nonneg (t k w).2 (exp_pos _).le) (gr0 _)).trans (a i l)
   --> k : ℕ;  w : k ∈ range 36  ⊢ cc k * rexp (-tt k * r ^ 2) ≤ cc k * rexp (-tt k * gr i ^ 2)
   obtain ⟨_,_⟩ := t k w
   --> left✝ : 0 < tt k;  right✝ : 0 ≤ cc k
   have := gr0 i
   --> this : 0 ≤ gr i
   simp only [neg_mul];/-> ⊢ cc k * rexp (-(tt k * r ^ 2)) ≤ cc k * rexp (-(tt k * gr i ^ 2)) -/ gcongr
 --> h : ¬r < 27000
 · calc _  ≤  ∑ k∈range 36,cc k/tt k/r^2 := sum_le_sum fun k w=>by
         --> k : ℕ;  w : k ∈ range 36  ⊢ cc k * rexp (-tt k * r ^ 2) ≤ cc k / tt k / r ^ 2
         obtain ⟨_,_⟩ := t k w
         --> left✝ : 0 < tt k;  right✝ : 0 ≤ cc k
         rw [neg_mul,exp_neg,←div_eq_mul_inv,div_div];gcongr;/-> ⊢ tt k * r ^ 2 ≤ rexp (tt k * r ^ 2) -/ linarith only [add_one_le_exp (tt k*r^2)]
    _  ≤  r/r^2 := by rw [←sum_div];gcongr;/-> ⊢ ∑ i ∈ range 36, cc i / tt i ≤ r -/ linarith
    _ = _ := by field_simp
lemma pairs (x:X) (d:∀ i j,j < i → x i≠x j) : ∑ i,(UU 0 ‖x i-C 0‖+UU 1 ‖x i-C 1‖) ≤ (∑ i,∑ j∈Iio i,1/‖x i-x j‖)+∑ k∈range 36,cc k*(19*off k+QQ k/2) := by
 have A : ∑ k∈range 36,cc k*∑ i,∑ j∈Iio i,G (tt k) (x j) (x i) ≤ ∑ i,∑ j∈Iio i,1/‖x i-x j‖ := by
  simp only [mul_sum];rw [sum_comm];refine sum_le_sum fun i _=>?_
  --> i : Fin 19;  x✝ : i ∈ univ
  --> ⊢ ∑ x_1 ∈ range 36, ∑ i_1 < i, cc x_1 * G (tt x_1) (x i_1) (x i) ≤ ∑ j < i, 1 / ‖x i - x j‖
  rw [sum_comm];/-> ⊢ ∑ y < i, ∑ x_1 ∈ range 36, cc x_1 * G (tt x_1) (x y) (x i) ≤ ∑ j < i, 1 / ‖x i - x j‖ -/ exact sum_le_sum fun j h=>wle H (norm_sub_pos_iff.2 (d i j (mem_Iio.1 h)))
 grw [←A]
 --> ⊢ … ≤ ∑ k ∈ range 36, cc k * ∑ i, ∑ j < i, G (tt k) (x j) (x i) + …
 simp only [UU,←sum_add_distrib,←mul_add];rw [sum_comm];refine sum_le_sum fun k l=>?_
 --> k : ℕ;  l : k ∈ range 36
 --> ⊢ ∑ x_1, cc k * (hub k (uu 0 k ‖x x_1 - C 0‖) + hub k (uu 1 k ‖x x_1 - C 1‖)) ≤ cc k * (∑ i, ∑ j < i, G (tt k) (x j) (x i) + (19 * off k + QQ k / 2))
 rw [mem_range] at l
 --> l : k < 36
 rw [←mul_sum];refine mul_le_mul_of_nonneg_left ?_ (H.1 k l).2
 --> ⊢ ∑ i, (hub k (uu 0 k ‖x i - C 0‖) + hub k (uu 1 k ‖x i - C 1‖)) ≤ ∑ i, ∑ j < i, G (tt k) (x j) (x i) + (19 * off k + QQ k / 2)
 have u (n) (h:n<2) (i) := (um H h l (norm_nonneg (x i-C n)) le_rfl).1
 --> u : ∀ n < 2, ∀ (i : Fin 19), 0 ≤ uu n k ‖x i - C n‖
 choose a p q r using fun i=>hs k (u 0 two_pos i) (u 1 one_lt_two i)
 --> a : Fin 19 → ℝ;  p : ∀ (i : Fin 19), 0 ≤ a i;  q : ∀ (i : Fin 19), a i ≤ 1
 --> r : ∀ (i : Fin 19), hub k (uu 0 k ‖x i - C 0‖) + hub k (uu 1 k ‖x i - C 1‖) ≤ a i * (uu 0 k ‖x i - C 0‖ + uu 1 k ‖x i - C 1‖) - a i * a i / 2 + off k
 have o := ons (H.1 k l).1 (fun n h m w=>(H.2.1 n (mem_range.1 h) k l m (mem_range.1 w)).1) x a
 --> o : 2 * ∑ i, a i * ut k (x i) ≤ ∑ i, a i * a i + 2 * ∑ i, ∑ j < i, a i * a j * G (tt k) (x j) (x i) + QQ k
 have B := sum_le_sum fun i (_:i∈univ)=>sum_le_sum fun j (_:j∈Iio i)=>mul_le_of_le_one_left (Gp (tt k) (x j) (x i)).le (mul_le_one₀ (q i) (p j) (q j))
 --> B : ∑ i, ∑ i_1 < i, a i * a i_1 * G (tt k) (x i_1) (x i) ≤ ∑ i, ∑ i_1 < i, G (tt k) (x i_1) (x i)
 refine (sum_le_sum fun i _=>r i).trans ?_
 --> ⊢ ∑ i, (a i * (uu 0 k ‖x i - C 0‖ + uu 1 k ‖x i - C 1‖) - a i * a i / 2 + off k) ≤ …
 simp only [ut,sum_range_succ,sum_range_zero,zero_add] at o
 --> o : 2 * ∑ x_1, a x_1 * (uu 0 k ‖x x_1 - C 0‖ + uu 1 k ‖x x_1 - C 1‖) ≤ …
 simp only [sum_add_distrib,sum_sub_distrib,←sum_div,sum_const,card_univ,Fintype.card_fin,nsmul_eq_mul];push_cast;/-> ⊢ ∑ x_1, a x_1 * (uu 0 k ‖x x_1 - C 0‖ + uu 1 k ‖x x_1 - C 1‖) - (∑ i, a i * a i) / 2 + 19 * off k ≤ … -/ linarith
lemma far {n s} (h:n<2) (b:bb n ≤ s) : ff n 1 s=0 ∧ ff n 2 s=0 ∧ ch n ≤ s*(UU n s-de n) := by
 have ⟨_,_,K,_,A,B,_⟩ := H
 --> left✝² : ∀ k < 36, 0 < tt k ∧ 0 ≤ cc k
 --> left✝¹ : ∀ n < 2, ∀ k < 36, ∀ m < 10, 0 < aa n k m ∧ 0 ≤ dd n k m
 --> K : ∀ n < 2, ∀ j < 400, k0 n j ≤ kn n j ∧ kn n j ≤ bb n
 --> left✝ : ∀ n < 2, ∀ i < 500000, ch n ≤ cell n (g2 n i) (g2 n (i + 1))
 --> A : ∀ n < 2, ∀ i < 50000, ch n ≤ (bb n + gr (40 * i)) * (UU n (bb n + gr (40 * (i + 1))) - de n)
 --> B : ∀ n < 2, 0 < bb n ∧ de n ≤ 0 ∧ ee n ≤ de n ∧ ch n ≤ -de n * 1000
 --> right✝ : (∀ i < 6000000, gr (i + 1) * ∑ k ∈ range 36, cc k * rexp (-tt k * gr i ^ 2) ≤ 1) ∧ ∑ k ∈ range 36, cc k / tt k ≤ 27000 ∧ bb 0 + bb 1 < 3.747 ∧ -751.383 ≤ 19 * min (ee 0 + de 1) (ee 1 + de 0) - ∑ k ∈ range 36, cc k * (19 * off k + QQ k / 2) + 78 / 3.747 ∧ (∀ i < 20, 0 < al i ∧ 0 < co i) ∧ 0 < nn ∧ 171 * (rep / nn ^ 2) + 19 * ((kin - 13 * att (zz 0) - 6 * att (zz 1)) / nn) + 78 / 3.747 < -622.036 ∧ True
 obtain ⟨p,q,_,r⟩ := B n h
 --> p : 0 < bb n;  q : de n ≤ 0;  left✝ : ee n ≤ de n;  r : ch n ≤ -de n * 1000
 have z (p) : ff n p s=0 := sum_eq_zero fun j l=>by
  --> p j : ℕ;  l : j ∈ range 400  ⊢ rp n j s p = 0
  obtain ⟨u,v⟩ := K n h j (mem_range.1 l)
  --> u : k0 n j ≤ kn n j;  v : kn n j ≤ bb n
  rw [rp,max_eq_right (by linarith),max_eq_right (by linarith)];/-> ⊢ qq n j * (0 ^ p - 0 ^ p) = 0 -/ simp
 refine ⟨z _,z _,?_⟩
 --> ⊢ ch n ≤ s * (UU n s - de n)
 have s0 := p.le.trans b
 --> s0 : 0 ≤ s
 by_cases l:s<1000
 --> l : s < 1000
 · obtain ⟨i,l,u,v⟩ := grid (fun i=>bb n+gr (40*i)) 50000 s (by simpa [gr]) (by norm_num [gr];/-> ⊢ s < bb n + 1000 -/ linarith)
   --> i : ℕ;  l : i < 50000;  u : bb n + gr (40 * i) ≤ s;  v : s ≤ bb n + gr (40 * (i + 1))
   have m := Um H h s0 v
   --> m : 0 ≤ UU n (bb n + gr (40 * (i + 1))) ∧ UU n (bb n + gr (40 * (i + 1))) ≤ UU n s
   exact (A n h i l).trans (mul_le_mul u (by linarith) (by linarith) s0)
 --> l : ¬s < 1000
 · nlinarith [(Um H h s0 le_rfl).1]
lemma near {n s} (h:n<2) (p:0<s) (b:s<bb n) : ch n ≤ ff n 2 s+s*(UU n s-ff n 2 s^2/2-ee n-ff n 1 s) ∧ ch n ≤ 3/2*ff n 2 s+s*(UU n s-ff n 2 s^2/2-ee n) := by
 have ⟨_,_,K,A,_⟩ := H
 --> left✝¹ : ∀ k < 36, 0 < tt k ∧ 0 ≤ cc k
 --> left✝ : ∀ n < 2, ∀ k < 36, ∀ m < 10, 0 < aa n k m ∧ 0 ≤ dd n k m
 --> K : ∀ n < 2, ∀ j < 400, k0 n j ≤ kn n j ∧ kn n j ≤ bb n
 --> A : ∀ n < 2, ∀ i < 500000, ch n ≤ cell n (g2 n i) (g2 n (i + 1))
 obtain ⟨i,l,u,v⟩ := grid (g2 n) 500000 s (by simpa [g2] using p.le) (by simpa [g2])
 --> i : ℕ;  l : i < 500000;  u : g2 n i ≤ s;  v : s ≤ g2 n (i + 1)
 have c := A n h i l
 --> c : ch n ≤ cell n (g2 n i) (g2 n (i + 1))
 generalize g2 n i=a at *
 --> a : ℝ;  u : a ≤ s;  c : ch n ≤ cell n a (g2 n (i + 1))
 generalize g2 n (i+1)=b at *
 --> b : ℝ;  v : s ≤ b;  c : ch n ≤ cell n a b
 have f := fb (fun j l=>(K n h j l).1) u v
 --> f : ∀ (p : ℕ), p = 1 ∨ p = 2 → lo n a b p ≤ ff n p s ∧ ff n p s ≤ hi n a b p
 obtain ⟨f0,f2⟩ := f 2 (.inr rfl)
 --> f0 : lo n a b 2 ≤ ff n 2 s;  f2 : ff n 2 s ≤ hi n a b 2
 have f1 := (f 1 (.inl rfl)).2
 --> f1 : ff n 1 s ≤ hi n a b 1
 have m (w) : min (a*w) (b*w) ≤ s*w := by
  rcases le_total 0 w with k|k
  --> k : 0 ≤ w
  · exact min_le_of_left_le (by nlinarith)
  --> k : w ≤ 0
  · exact min_le_of_right_le (by nlinarith)
 have q : ff n 2 s^2 ≤ max (-lo n a b 2) (hi n a b 2)^2 := sq_le_sq' (by linarith [le_max_left (-lo n a b 2) (hi n a b 2)]) (le_max_of_le_right f2)
 have U := (Um H h p.le v).2
 --> U : UU n b ≤ UU n s
 obtain ⟨c,d⟩ := le_min_iff.1 c
 --> c : ch n ≤ lo n a b 2 + min (a * (UU n b - max (-lo n a b 2) (hi n a b 2) ^ 2 / 2 - ee n - hi n a b 1)) (b * (UU n b - max (-lo n a b 2) (hi n a b 2) ^ 2 / 2 - ee n - hi n a b 1))
 --> d : ch n ≤ 1.5 * lo n a b 2 + min (a * (UU n b - max (-lo n a b 2) (hi n a b 2) ^ 2 / 2 - ee n)) (b * (UU n b - max (-lo n a b 2) (hi n a b 2) ^ 2 / 2 - ee n))
 grw [m] at c d
 --> c : ch n ≤ lo n a b 2 + s * (UU n b - max (-lo n a b 2) (hi n a b 2) ^ 2 / 2 - ee n - hi n a b 1)
 --> d : ch n ≤ 1.5 * lo n a b 2 + s * (UU n b - max (-lo n a b 2) (hi n a b 2) ^ 2 / 2 - ee n)
 constructor
 --> ⊢ ch n ≤ ff n 2 s + s * (UU n s - ff n 2 s ^ 2 / 2 - ee n - ff n 1 s)
 · linear_combination c+f0+s*U+s*f1+s/2*q
 --> ⊢ ch n ≤ 3 / 2 * ff n 2 s + s * (UU n s - ff n 2 s ^ 2 / 2 - ee n)
 · linear_combination d+3/2*f0+s*U+s/2*q
def W (e n x) := (∑ k,(dF e n k x-FF e n k x^2))/2+UU n ‖x-C n‖-ch n*(‖x-C n‖/(‖x-C n‖^2+e))
lemma Wb {e n} (p:0<e) (h:n<2) (x) : ee n ≤ W e n x ∧ (bb n ≤ sr e n x → de n ≤ W e n x) := by
 have s0 := sp p n x
 --> s0 : 0 < sr e n x
 have l := sg p n x
 --> l : ‖x - C n‖ ≤ sr e n x
 have r0 := norm_nonneg (x-C n)
 --> r0 : 0 ≤ ‖x - C n‖
 have U := (Um H h r0 l).2
 --> U : UU n (sr e n x) ≤ UU n ‖x - C n‖
 have E : ‖x-C n‖^2+e=sr e n x^2 := (sq_sqrt (by positivity)).symm
 have w : W e n x=(let s:=sr e n x;let t:=‖x-C n‖^2/s^2;(3/2*ff n 2 s-t*(ff n 2 s/2+s*ff n 1 s+s*ff n 2 s^2/2)+s*UU n ‖x-C n‖-ch n*(‖x-C n‖/s))/s) := by
  simp only [W,E];simp only [dF,FF,Fin.sum_univ_three,ns,PiLp.sub_apply];field_simp;ring
 simp only [w,le_div_iff₀ s0];clear w E
 generalize sr e n x=s at *
 --> s : ℝ;  s0 : 0 < s;  l : ‖x - C n‖ ≤ s;  U : UU n s ≤ UU n ‖x - C n‖
 --> ⊢ ee n * s ≤ 3 / 2 * ff n 2 s - ‖x - C n‖ ^ 2 / s ^ 2 * (ff n 2 s / 2 + s * ff n 1 s + s * ff n 2 s ^ 2 / 2) + s * UU n ‖x - C n‖ - ch n * (‖x - C n‖ / s) ∧ (bb n ≤ s → de n * s ≤ 3 / 2 * ff n 2 s - ‖x - C n‖ ^ 2 / s ^ 2 * (ff n 2 s / 2 + s * ff n 1 s + s * ff n 2 s ^ 2 / 2) + s * UU n ‖x - C n‖ - ch n * (‖x - C n‖ / s))
 generalize ‖x-C n‖=r at *
 --> r : ℝ;  r0 : 0 ≤ r;  l : r ≤ s;  U : UU n s ≤ UU n r
 --> ⊢ ee n * s ≤ 3 / 2 * ff n 2 s - r ^ 2 / s ^ 2 * … + s * UU n r - ch n * (r / s) ∧ (bb n ≤ s → de n * s ≤ 3 / 2 * ff n 2 s - r ^ 2 / s ^ 2 * … + s * UU n r - ch n * (r / s))
 have c : ch n*(r/s) ≤ ch n := mul_le_of_le_one_right (by unfold ch;split_ifs <;> norm_num) ((div_le_one s0).2 l)
 have t0 : 0 ≤ r^2/s^2 := by positivity
 have t1 : 0 ≤ 1-r^2/s^2 := sub_nonneg.2 ((div_le_one (by positivity)).2 (by gcongr))
 generalize r^2/s^2=t at *
 --> t : ℝ;  t0 : 0 ≤ t;  t1 : 0 ≤ 1 - t
 --> ⊢ ee n * s ≤ 3 / 2 * ff n 2 s - t * … + s * UU n r - ch n * (r / s) ∧ (bb n ≤ s → de n * s ≤ 3 / 2 * ff n 2 s - t * … + s * UU n r - ch n * (r / s))
 have V := mul_le_mul_of_nonneg_left U s0.le
 --> V : s * UU n s ≤ s * UU n r
 by_cases b:bb n ≤ s
 --> b : bb n ≤ s
 · obtain ⟨u,v,w⟩ := far H h b
   --> u : ff n 1 s = 0;  v : ff n 2 s = 0;  w : ch n ≤ s * (UU n s - de n)
   have := (H.2.2.2.2.2.1 n h).2.2.1
   --> this : ee n ≤ de n
   rw [u,v];/-> ⊢ ee n * s ≤ 3 / 2 * 0 - t * (0 / 2 + s * 0 + s * 0 ^ 2 / 2) + s * UU n r - ch n * (r / s) ∧ (bb n ≤ s → de n * s ≤ 3 / 2 * 0 - t * (0 / 2 + s * 0 + s * 0 ^ 2 / 2) + s * UU n r - ch n * (r / s)) -/ exact ⟨by nlinarith,fun _=>by nlinarith⟩
 --> b : ¬bb n ≤ s
 · obtain ⟨u,v⟩ := near H h s0 (not_le.1 b)
   --> u : ch n ≤ ff n 2 s + s * (UU n s - ff n 2 s ^ 2 / 2 - ee n - ff n 1 s)
   --> v : ch n ≤ 3 / 2 * ff n 2 s + s * (UU n s - ff n 2 s ^ 2 / 2 - ee n)
   refine ⟨?_,fun k=>(b k).elim⟩
   --> ⊢ ee n * s ≤ 3 / 2 * ff n 2 s - t * (ff n 2 s / 2 + s * ff n 1 s + s * ff n 2 s ^ 2 / 2) + s * UU n r - ch n * (r / s)
   linarith [mul_le_mul_of_nonneg_left u t0,mul_le_mul_of_nonneg_left v t1,mul_nonneg (mul_nonneg t1 s0.le) (sq_nonneg (ff n 2 s))]
def loc (e x) := ∑ k,(dF e 0 k x+dF e 1 k x-(FF e 0 k x+FF e 1 k x)^2)/2
def va (e:ℝ) (x:Space) := 13*(‖x-C 0‖/(‖x-C 0‖^2+e))+6*(‖x-C 1‖/(‖x-C 1‖^2+e))
lemma one {e} (p:0<e) (x) : min (ee 0+de 1) (ee 1+de 0) ≤ loc e x+(UU 0 ‖x-C 0‖+UU 1 ‖x-C 1‖)-va e x := by
 have a := Wb H p two_pos x
 --> a : ee 0 ≤ W e 0 x ∧ (bb 0 ≤ sr e 0 x → de 0 ≤ W e 0 x)
 have b := Wb H p one_lt_two x
 --> b : ee 1 ≤ W e 1 x ∧ (bb 1 ≤ sr e 1 x → de 1 ≤ W e 1 x)
 have o : bb 0 ≤ sr e 0 x ∨ bb 1 ≤ sr e 1 x := by
  have t := dist_triangle_left (C 0) (C 1) x
  --> t : dist (C 0) (C 1) ≤ dist x (C 0) + dist x (C 1)
  simp only [dist_eq_norm,CC] at t
  --> t : 3.747 ≤ ‖x - C 0‖ + ‖x - C 1‖
  by_contra! h
  --> h : sr e 0 x < bb 0 ∧ sr e 1 x < bb 1  ⊢ False
  linarith [sg p 0 x,sg p 1 x,H.2.2.2.2.2.2.2.2.1]
 trans W e 0 x+W e 1 x
 --> ⊢ min (ee 0 + de 1) (ee 1 + de 0) ≤ W e 0 x + W e 1 x
 · rcases o with o|o
   --> o : bb 0 ≤ sr e 0 x
   · exact min_le_of_right_le (by linarith [a.2 o,b.1])
   --> o : bb 1 ≤ sr e 1 x
   · exact min_le_of_left_le (by linarith [b.2 o,a.1])
 --> ⊢ W e 0 x + W e 1 x ≤ loc e x + (UU 0 ‖x - C 0‖ + UU 1 ‖x - C 1‖) - va e x
 · have z (k) : FF e 0 k x*FF e 1 k x=0 := by
    rcases o with o|o <;> simp [FF,(far H (by norm_num) o).2.1]
   simp only [W,loc,va,Fin.sum_univ_three];norm_num [ch];linarith only [z 0,z 1,z 2]
lemma lower {f} (h:particles.IsState f) : -751.383 ≤ particles.energy f := by
 obtain ⟨c,s,_,n⟩ := h
 --> c : ContDiff ℝ (↑⊤) f;  s : HasCompactSupport f;  left✝ : particles.Allowed f
 --> n : ∫ (x : Fin 19 → Space), f x ^ 2 = 1
 replace c : ContDiff ℝ 1 f := c.of_le (by simp)
 have c0 := c.continuous
 --> c0 : Continuous f
 have U := up H
 --> U : Up
 have v0 (x) : va 0 x=13*(1/‖x-C 0‖)+6*(1/‖x-C 1‖) := by simp [va,sq]
 have A : Integrable fun x=>f x^2*∑ i,va 0 (x i) := dom U c0 s ((HS univ fun i _=>((m1 U (rA U (zz 0)) i).mul 13).add ((m1 U (rA U (zz 1)) i).mul 6)).eq (fun x=>by simp only [v0,C,sum_add_distrib,←mul_sum];ring) rfl).1
 have V := dom U (g:=particles.potential) c0 s (by simpa only [mul_comm] using (PV U).1)
 --> V : Integrable (fun x => f x ^ 2 * particles.potential x) volume
 have K := HS univ fun i _=>HS univ fun k _=>HH (ci (g:=fun x=>D f i k x^2/2) (s.fderiv_apply ℝ (Pi.single i (ek k))) (((Dc c i k).pow 2).div_const 2) (by simp +contextual [D]))
 --> K : HI (fun x => ∑ i, ∑ i_1, D f i i_1 x ^ 2 / 2) (∑ i, ∑ i_1, ∫ (x : X), D f i i_1 x ^ 2 / 2)
 have E : HI (fun x=>kinetic particles.mass f x+particles.potential x*f x^2) (particles.energy f) := HH ((K.add (HH V)).eq (fun x=>by rw [kine,mul_comm]) rfl).1
 have M (e) : Measurable fun x=>f x^2*∑ i,va e (x i) := by unfold va;/-> ⊢ Measurable fun x => f x ^ 2 * ∑ i, (13 * (‖x i - C 0‖ / (‖x i - C 0‖ ^ 2 + e)) + 6 * (‖x i - C 1‖ / (‖x i - C 1‖ ^ 2 + e))) -/ fun_prop
 have B (e) (p:0<e) (x) : |f x^2*∑ i,va e (x i)| ≤ f x^2*∑ i,va 0 (x i) := by
  have (y:Space) : ‖y‖/(‖y‖^2+e) ≤ ‖y‖/(‖y‖^2+0) := by
   rcases (norm_nonneg y).eq_or_lt with h|h
   --> h : 0 = ‖y‖
   · simp [←h]
   --> h : 0 < ‖y‖
   · gcongr
  unfold va;rw [abs_of_nonneg (by positivity)]
  --> ⊢ f x ^ 2 * ∑ i, (13 * (‖x i - C 0‖ / (‖x i - C 0‖ ^ 2 + e)) + 6 * (‖x i - C 1‖ / (‖x i - C 1‖ ^ 2 + e))) ≤ f x ^ 2 * ∑ i, (13 * (‖x i - C 0‖ / (‖x i - C 0‖ ^ 2 + 0)) + 6 * (‖x i - C 1‖ / (‖x i - C 1‖ ^ 2 + 0)))
  exact mul_le_mul_of_nonneg_left (sum_le_sum fun i _=>by linarith [this (x i-C 0),this (x i-C 1)]) (sq_nonneg _)
 have T := dct A M (fun e p _=>B e p) (fun x=>by
  --> x : X  ⊢ ContinuousAt (fun x_1 => f x ^ 2 * ∑ i, va x_1 (x i)) 0
  have (r:ℝ) : ContinuousAt (fun e=>r/(r^2+e)) 0 := by
   by_cases h:r=0
   --> h : r = 0
   · simp [h,continuousAt_const]
   --> h : ¬r = 0
   · exact continuousAt_const.div (by fun_prop) (by simpa)
  exact continuousAt_const.mul (tendsto_finset_sum _ fun i _=>((this _).const_mul 13).add ((this _).const_mul 6)))
 --> T : Tendsto (fun t => ∫ (x : X), f x ^ 2 * ∑ i, va t (x i)) (𝓝[>] 0) (𝓝 (∫ (x : X), f x ^ 2 * ∑ i, va 0 (x i)))
 suffices (∫ x,f x^2*∑ i,va 0 (x i)) ≤ particles.energy f+(∫ x,f x^2*∑ i,va 0 (x i))-(-751.383)*1 by linarith
 refine le_of_tendsto T (eventually_nhdsWithin_of_forall fun e (p:0<e)=>?_)
 --> e : ℝ;  p : 0 < e  ⊢ ∫ (x : X), f x ^ 2 * ∑ i, va e (x i) ≤ …
 have g (i k) : ContDiff ℝ 1 fun x:X=>FF e 0 k (x i)+FF e 1 k (x i) := by have := Fc p;/-> this : ∀ (n : ℕ) (k : Fin 3), ContDiff ℝ 1 (FF e n k) -/ fun_prop
 have d (i k x) : D (fun x:X=>FF e 0 k (x i)+FF e 1 k (x i)) i k x=dF e 0 k (x i)+dF e 1 k (x i) := DL (g i k) (by simpa using (Fd p 0 k (x i)).fun_add (Fd p 1 k (x i)))
 have I := HS univ fun i _=>HS univ fun k _=>(ibp c s (g i k) i k).mul (1/2)
 --> I : HI (fun x => ∑ i, ∑ i_1, 1 / 2 * (f x ^ 2 * D (fun x => FF e 0 i_1 (x i) + FF e 1 i_1 (x i)) i i_1 x + 2 * f x * D f i i_1 x * (FF e 0 i_1 (x i) + FF e 1 i_1 (x i)))) (∑ i, ∑ i, 1 / 2 * 0)
 simp only [d,mul_zero,sum_const_zero] at I
 --> I : HI (fun x => ∑ x_1, ∑ x_2, 1 / 2 * (f x ^ 2 * (dF e 0 x_2 (x x_1) + dF e 1 x_2 (x x_1)) + 2 * f x * D f x_1 x_2 x * (FF e 0 x_2 (x x_1) + FF e 1 x_2 (x x_1)))) 0
 have ae : ∀ᵐ x:X,∀ i j,j < i → x i≠x j := by
  simp only [ae_all_iff];intro i j h
  --> i j : Fin 19;  h : j < i  ⊢ ∀ᵐ (a : X), a i ≠ a j
  let L : X →ₗ[ℝ] Space := LinearMap.proj (R:=ℝ) (φ:=fun _=>Space) i-LinearMap.proj j
  refine measure_mono_null (fun x k=>by simpa [L,sub_eq_zero] using k) (Measure.addHaar_submodule volume L.ker fun k=>?_)
  --> k : L.ker = ⊤  ⊢ False
  have := Submodule.eq_top_iff'.1 k (Pi.single i (ek 0))
  --> this : Pi.single i (ek 0) ∈ L.ker
  simp [L,h.ne,ek] at this
 refine ((HH (A.mono' (M e).aestronglyMeasurable (.of_forall (B e p)))).le (((E.add (HH A)).sub ((HP n one_pos).mul (-751.383))).add I) ?_).trans (add_zero _).le
 --> ⊢ ∀ᵐ (x : Fin 19 → Space), f x ^ 2 * ∑ i, va e (x i) ≤ kinetic particles.mass f x + particles.potential x * f x ^ 2 + f x ^ 2 * ∑ i, va 0 (x i) - -751.383 * f x ^ 2 + ∑ x_1, ∑ x_2, 1 / 2 * (f x ^ 2 * (dF e 0 x_2 (x x_1) + dF e 1 x_2 (x x_1)) + 2 * f x * D f x_1 x_2 x * (FF e 0 x_2 (x x_1) + FF e 1 x_2 (x x_1)))
 filter_upwards [ae] with x h
 --> x : Fin 19 → Space;  h : ∀ (i j : Fin 19), j < i → x i ≠ x j
 have a := pairs H x h
 --> a : ∑ i, (UU 0 ‖x i - C 0‖ + UU 1 ‖x i - C 1‖) ≤ ∑ i, ∑ j < i, 1 / ‖x i - x j‖ + ∑ k ∈ range 36, cc k * (19 * off k + QQ k / 2)
 have b := sum_le_sum fun i (_:i∈univ)=>one H p (x i)
 --> b : ∑ i, min (ee 0 + de 1) (ee 1 + de 0) ≤ ∑ i, (loc e (x i) + (UU 0 ‖x i - C 0‖ + UU 1 ‖x i - C 1‖) - va e (x i))
 rw [sum_sub_distrib,sum_add_distrib,sum_const,card_univ,Fintype.card_fin,nsmul_eq_mul] at b
 --> b : ↑19 * min (ee 0 + de 1) (ee 1 + de 0) ≤ ∑ x_1, loc e (x x_1) + ∑ x_1, (UU 0 ‖x x_1 - C 0‖ + UU 1 ‖x x_1 - C 1‖) - ∑ x_1, va e (x x_1)
 have q : -751.383 ≤ (∑ i,loc e (x i))+particles.potential x+(∑ i,va 0 (x i))-∑ i,va e (x i) := by
  simp only [pot,v0];push_cast at b;/-> b : 19 * min (ee 0 + de 1) (ee 1 + de 0) ≤ …  ⊢ -751.383 ≤ ∑ i, loc e (x i) + (∑ i, ∑ j < i, 1 / ‖x i - x j‖ - ∑ i, (13 * (1 / ‖x i - C 0‖) + 6 * (1 / ‖x i - C 1‖)) + 78 / 3.747) + ∑ i, (13 * (1 / ‖x i - C 0‖) + 6 * (1 / ‖x i - C 1‖)) - ∑ i, va e (x i) -/ linarith only [a,b,H.2.2.2.2.2.2.2.2.2.1]
 have r : f x^2*∑ i,loc e (x i) ≤ kinetic particles.mass f x+∑ i,∑ k,1/2*(f x^2*(dF e 0 k (x i)+dF e 1 k (x i))+2*f x*D f i k x*(FF e 0 k (x i)+FF e 1 k (x i))) := by
  simp only [kine,loc,mul_sum,←sum_add_distrib]
  --> ⊢ ∑ x_1, ∑ i, f x ^ 2 * ((dF e 0 i (x x_1) + dF e 1 i (x x_1) - (FF e 0 i (x x_1) + FF e 1 i (x x_1)) ^ 2) / 2) ≤ ∑ x_1, ∑ x_2, (D f x_1 x_2 x ^ 2 / 2 + 1 / 2 * (f x ^ 2 * (dF e 0 x_2 (x x_1) + dF e 1 x_2 (x x_1)) + 2 * f x * D f x_1 x_2 x * (FF e 0 x_2 (x x_1) + FF e 1 x_2 (x x_1))))
  exact sum_le_sum fun i _=>sum_le_sum fun k _=>by linarith only [sq_nonneg (D f i k x+f x*(FF e 0 k (x i)+FF e 1 k (x i)))]
 linarith only [r,mul_le_mul_of_nonneg_left q (sq_nonneg (f x))]
end
theorem main : Facts → Claim (-751.383) ∧ ¬Claim (-622.036) := by
 intro H
 --> H : Facts
 have U := up H
 --> U : Up
 obtain ⟨f,s,h⟩ := upper U (u:=-622.036) (by
  --> ⊢ particles.energy Ps < -622.036
  rw [Particles.energy,((PK U).add (PV U)).2]
  --> ⊢ 19 * (kin / nn) + (171 * (rep / nn ^ 2) - 19 * (13 * (att (zz 0) / nn) + 6 * (att (zz 1) / nn)) + 78 / 3.747) < -622.036
  exact lt_of_eq_of_lt (by ring) H.2.2.2.2.2.2.2.2.2.2.2.2.1)
 --> f : (Fin 19 → Space) → ℝ;  s : particles.IsState f;  h : particles.energy f < -622.036
 have b : ∀ e∈particles.energy '' {f | particles.IsState f},-751.383 ≤ e := by
  rintro _ ⟨f,s,rfl⟩;/-> s✝ : particles.IsState f✝;  h : particles.energy f✝ < -622.036;  s : f ∈ {f | particles.IsState f}  ⊢ -751.383 ≤ particles.energy f -/ exact lower H s
 exact ⟨le_csInf ⟨_,f,s,rfl⟩ b,not_le.2 ((csInf_le ⟨_,b⟩ ⟨f,s,rfl⟩).trans_lt h)⟩
```
